# NeH⁶⁺: radial moment: bounds proved in Lean

## Problem

I want rigorous lower and upper bounds on the size of the electron cloud in the ground state of NeH⁶⁺ with its nuclei 1.4 bohr apart. That is the mean of Σ rᵢ², where rᵢ is electron i's distance from the origin, in bohr². The Hamiltonian is the nonrelativistic Coulomb one, with fixed point nuclei, whose positions the Lean file below gives in bohr. If the lowest level is degenerate, I want the least value over its real wave functions.

## Result

The exact value is between 1.3547 and 2.977401. The bounds differ by 55% of the upper one.

## The claim in Lean 4

```lean
import Mathlib

open MeasureTheory

abbrev Space := EuclideanSpace ℝ (Fin 3)

/-- `N` quantum particles: their masses, their potential energy, and a condition on their wave function. -/
structure Particles (N : ℕ) where
  mass : Fin N → ℝ
  potential : (Fin N → Space) → ℝ
  Allowed : ((Fin N → Space) → ℝ) → Prop

def Particles.IsState {N : ℕ} (S : Particles N) (ψ : (Fin N → Space) → ℝ) : Prop :=
  ContDiff ℝ (⊤ : ℕ∞) ψ ∧ HasCompactSupport ψ ∧ S.Allowed ψ ∧ ∫ x, ψ x ^ 2 = 1

noncomputable def kinetic {N : ℕ} (mass : Fin N → ℝ) (ψ : (Fin N → Space) → ℝ)
    (x : Fin N → Space) : ℝ :=
  ∑ i, ∑ k, fderiv ℝ ψ x (Pi.single i (EuclideanSpace.single k 1)) ^ 2 / (2 * mass i)

noncomputable def Particles.energy {N : ℕ} (S : Particles N) (ψ : (Fin N → Space) → ℝ) : ℝ :=
  ∫ x, (kinetic S.mass ψ x + S.potential x * ψ x ^ 2)

noncomputable def Particles.groundEnergy {N : ℕ} (S : Particles N) : ℝ :=
  sInf (S.energy '' {ψ | S.IsState ψ})

/-- The Pauli principle for electrons, of which the first `up` have spin up and the rest spin down. -/
def Pauli {N : ℕ} (up : ℕ) (ψ : (Fin N → Space) → ℝ) : Prop :=
  ∀ i j : Fin N, i ≠ j → (i.val < up ↔ j.val < up) → ∀ x, ψ (x ∘ Equiv.swap i j) = -ψ x

/-- The Coulomb energy of electrons at `x`, among nuclei given as (charge, position). -/
noncomputable def coulomb {N : ℕ} (nuclei : List (ℝ × Space)) (x : Fin N → Space) : ℝ :=
  ∑ i, ((∑ j ∈ Finset.Iio i, 1 / ‖x i - x j‖) - (nuclei.map fun n => n.1 / ‖x i - n.2‖).sum)

/-- The Coulomb repulsion of the nuclei, with each pair counted once. -/
noncomputable def nuclearRepulsion : List (ℝ × Space) → ℝ
  | [] => 0
  | n :: rest => (rest.map fun m => n.1 * m.1 / ‖n.2 - m.2‖).sum + nuclearRepulsion rest

/-- `N` electrons, `up` of them with spin up, among fixed nuclei. -/
noncomputable def molecule (N up : ℕ) (nuclei : List (ℝ × Space)) : Particles N where
  mass _ := 1
  potential x := coulomb nuclei x + nuclearRepulsion nuclei
  Allowed := Pauli up

/-- The same particles, with a further condition on their wave function. -/
def Particles.restrict {N : ℕ} (S : Particles N) (P : ((Fin N → Space) → ℝ) → Prop) : Particles N :=
  { S with Allowed := fun ψ => S.Allowed ψ ∧ P ψ }

/-- The same particles, with `V` added to their potential energy. -/
def Particles.perturb {N : ℕ} (S : Particles N) (V : (Fin N → Space) → ℝ) : Particles N :=
  { S with potential := fun x => S.potential x + V x }

/-- The energy levels, by the min-max principle. They are counted from 0, with multiplicity. -/
noncomputable def Particles.level {N : ℕ} (S : Particles N) (k : ℕ) : ℝ :=
  sInf {E | ∃ ψ : Fin (k + 1) → (Fin N → Space) → ℝ, ∀ c : Fin (k + 1) → ℝ, ∑ a, c a ^ 2 = 1 →
    S.IsState (∑ a, c a • ψ a) ∧ S.energy (∑ a, c a • ψ a) ≤ E}

noncomputable def mean {N : ℕ} (f ψ : (Fin N → Space) → ℝ) : ℝ :=
  ∫ x, f x * ψ x ^ 2

/-- The value of `A` in the ground state, or its least value if there are several: the lower limit of
`A ψ` as the energy of `ψ` tends to the lowest. -/
noncomputable def Particles.groundValue {N : ℕ} (S : Particles N) (A : ((Fin N → Space) → ℝ) → ℝ) : ℝ :=
  sSup {a | ∃ ε > 0, ∀ ψ, S.IsState ψ → S.energy ψ ≤ S.groundEnergy + ε → a ≤ A ψ}

/-- The ground state's mean of a function that grows at infinity. It is clipped at `±L`, and then `L` tends
to infinity, so that faint, distant parts of states of nearly the lowest energy don't count. -/
noncomputable def Particles.clippedMean {N : ℕ} (S : Particles N) (f : (Fin N → Space) → ℝ) : ℝ :=
  Filter.liminf (fun L : ℝ => S.groundValue (mean fun x => max (-L) (min L (f x)))) Filter.atTop

noncomputable def nuclei : List (ℝ × Space) :=
  [(10, !₂[0, 0, -0.127]), (1, !₂[0, 0, 1.273])]

noncomputable def quantity : ℝ :=
  (molecule 5 3 nuclei).clippedMean fun x => ∑ i, ‖x i‖ ^ 2

def Claim (bound : ℝ) : Prop :=
  bound ≤ quantity
```

## Numerical facts

These assertions were checked in ball arithmetic. The proof assumes them, as the proposition `Facts` about exact real numbers, with their definitions in the namespace `Numerics`. A body of `...` stands for an array in the certificate.

```python
# Left out here: 62 repetitive lines, which define qm_gauss_derivative, qm_gauss_coefficient, qm_boys_down, qm_hermite_coulomb, qm_expansion, qm_product, qm_overlap, qm_slopes, qm_triple.

@table(16,40)
def hc(i: Nat, t: Nat) -> Real:
    return 0 if i<t else 1 if i==0 else (0 if t==0 else hc(i-1,t-1)/2)+(real(t)+1)*hc(i-1,t+1)
def hcc(i: Nat, j: Nat, k: Nat, n: Nat, a: Nat, b: Nat) -> Real:
    return hc(i,a)*hc(j,b)*hc(k,n-a-b)
@table(19,19,19)
def hv(a: Nat, b: Nat, c: Nat) -> Real:
    return 2*pi*qm_hermite_coulomb(1,a,b,c,0,0,0)
@table(2,17,17,17)
def hk(k: Nat, a: Nat, b: Nat, c: Nat) -> Real:
    return hv(a,b,c) if k==0 else (hv(a+2,b,c)+hv(a,b+2,c)+hv(a,b,c+2))/4+(real(a)+b+c+3/2)*hv(a,b,c)+real(a)*real(a-1)*hv(a-2,b,c)+real(b)*real(b-1)*hv(a,b-2,c)+real(c)*real(c-1)*hv(a,b,c-2)
def rk0(k: Nat, p: Real, q: Real, n: Nat, m: Nat) -> Real:
    return (-1)**m*sqrt(pi/(p+q))**3*(sqrt(p*q/(p+q))**(n+m)/sqrt(p*q/(p+q))**(2 if k==0 else 4))

def yn(i0: Nat) -> Nat: ...
def yl(i0: Nat) -> Nat: ...
def yi(i0: Nat, i1: Nat) -> Nat: ...
def yj(i0: Nat, i1: Nat) -> Nat: ...
def yk(i0: Nat, i1: Nat) -> Nat: ...
def yc(i0: Nat, i1: Nat) -> Real: ...
def xp(i0: Nat) -> Real: ...
def am(i0: Nat) -> Nat: ...
def ax(i0: Nat) -> Nat: ...
def wc(i0: Nat, i1: Nat) -> Real: ...
def om(i0: Nat) -> Nat: ...
def os(i0: Nat) -> Nat: ...
def onr(i0: Nat) -> Real: ...
def sn(i0: Nat) -> Nat: ...
def sl(i0: Nat) -> Nat: ...
def oc(i0: Nat, i1: Nat) -> Real: ...
def oa(i0: Nat, i1: Nat) -> Nat: ...
assert all(0<xp(e) for e in range(30))
assert all(yl(m)<7 and all(yi(m,t)+yj(m,t)+yk(m,t)==yl(m) for t in range(yn(m))) for m in range(49))
assert all(am(a)<49 and ax(a)<30 for a in range(780))
def d3(i: Nat, j: Nat, k: Nat, a: Nat, b: Nat, c: Nat) -> Real:
    return ((1 if i==a else 0) if j==b else 0) if k==c else 0
def ff(i: Nat) -> Real:
    return real(i)*(real(i)-1)
def lp3(i: Nat, j: Nat, k: Nat, a: Nat, b: Nat, c: Nat) -> Real:
    return ff(i)*d3(i-2,j,k,a,b,c)+ff(j)*d3(i,j-2,k,a,b,c)+ff(k)*d3(i,j,k-2,a,b,c)
assert all(sum(yc(m,t)*lp3(yi(m,t),yj(m,t),yk(m,t),a,b,c) for t in range(yn(m)))==0 for m in range(49) for a in range(7) for b in range(7) for c in range(7))
assert all(oa(p,e)<780 and am(oa(p,e))==om(p) and ax(oa(p,e))==e for p in range(80) for e in range(sn(os(p))))
@table(30,30,31,33)
def gex(e: Nat, f: Nat, i: Nat, t: Nat) -> Real:
    return 0 if i<t else 1 if i==0 else (0 if t==0 else 1/(2*(xp(e)+xp(f)))*gex(e,f,i-1,t-1))+(real(t)+1)*gex(e,f,i-1,t+1)
@table(30,30,31)
def g1(e: Nat, f: Nat, i: Nat) -> Real:
    return gex(e,f,i,0)*sqrt(pi/(xp(e)+xp(f)))
def kd(k: Nat) -> Real:
    return 0 if k<3 else 0.127
def kc(k: Nat, n: Nat) -> Real:
    return (1 if n==k else 0) if k<3 else wc(k-3,n)
@table(6,30,30,9,13)
def gz(s: Nat, e: Nat, f: Nat, n: Nat, k: Nat) -> Real:
    return sum((-kd(s))**(2*n-c)*choose(2*n,c)*g1(e,f,c+k) for c in range(2*n+1))
def nd(s: Nat) -> Real:
    return 0 if s==0 else 1.4
@table(2,30,30,15,15,15)
def hq(s: Nat, e: Nat, f: Nat, i: Nat, j: Nat, k: Nat) -> Real:
    return 2*pi/(xp(e)+xp(f))*qm_hermite_coulomb(xp(e)+xp(f),i,j,k,0,0,-nd(s)) if i+j+k<15 else 0
@table(30,30,40)
def spw(e: Nat, f: Nat, n: Nat) -> Real:
    return sqrt(xp(e)+xp(f))**n
@table(2,30,30,15,15,15)
def mc(s: Nat, e: Nat, f: Nat, i: Nat, j: Nat, k: Nat) -> Real:
    return sum(hcc(i,j,k,n,a,b)/spw(e,f,i+j+k+n)*hq(s,e,f,a,b,n-a-b) for n in range(i+j+k+1) for a in range(n+1) for b in range(n-a+1)) if i+j+k<15 else 0
def mr(s: Nat, e: Nat, f: Nat, i: Nat, j: Nat, k: Nat) -> Real:
    return mc(s,e,f,i+2,j,k)+mc(s,e,f,i,j+2,k)+mc(s,e,f,i,j,k+2)-2*nd(s)*mc(s,e,f,i,j,k+1)+nd(s)**2*mc(s,e,f,i,j,k)
def mpo(s: Nat, e: Nat, f: Nat, i: Nat, j: Nat, k: Nat) -> Real:
    return sum(kc(s,n)*choose(n,a)*choose(a,b)*g1(e,f,2*b+i)*g1(e,f,2*(a-b)+j)*gz(s,e,f,n-a,k) for n in range(3 if s<3 else 9) for a in range(n+1) for b in range(a+1))
@table(10,30,30,13,13,13)
def mom(s: Nat, e: Nat, f: Nat, i: Nat, j: Nat, k: Nat) -> Real:
    return (mpo(s,e,f,i,j,k) if s<6 else mc(s-6,e,f,i,j,k) if s<8 else mr(s-8,e,f,i,j,k)) if i+j+k<13 else 0
@table(10,780,780)
def MM(s: Nat, a: Nat, b: Nat) -> Real:
    return sum(yc(am(a),t)*yc(am(b),u)*mom(s,ax(a),ax(b),yi(am(a),t)+yi(am(b),u),yj(am(a),t)+yj(am(b),u),yk(am(a),t)+yk(am(b),u)) for t in range(yn(am(a))) for u in range(yn(am(b))))
@table(80,780)
def cx(p: Nat, a: Nat) -> Real:
    return sum(onr(p)*oc(os(p),e) if oa(p,e)==a else 0 for e in range(sn(os(p))))

def xd(i0: Nat, i1: Nat, i2: Nat, i3: Nat) -> Real: ...
def dz(i0: Nat, i1: Nat, i2: Nat) -> Real: ...
def cm(i0: Nat) -> Nat: ...
def cpos(i0: Nat) -> Nat: ...
def aM(i0: Nat) -> Nat: ...
def AA(i0: Nat, i1: Nat, i2: Nat) -> Real: ...
def lam(i0: Nat) -> Real: ...
def gam(i0: Nat) -> Real: ...
cA=10.25**2/128/0.5625
cB=1.0625**2/2/0.4375
def xx(k: Nat, j: Nat, c: Nat, a: Nat) -> Real:
    return xd(k,j,a,cpos(c)) if cm(c)==aM(a) else 0
def xt(k: Nat, c: Nat, a: Nat) -> Real:
    return 0.5625*xx(k,0,c,a)+0.4375*xx(k,1,c,a)
def ta(a: Nat) -> Real:
    return xp(ax(a))*(2*real(yl(am(a)))+3)
def tb(a: Nat) -> Real:
    return -2*xp(ax(a))**2
@table(3,11,220,780)
def XF(k: Nat, j: Nat, c: Nat, a: Nat) -> Real:
    return xx(k,j,c,a) if j<5 else ta(a)*xx(k,j-5,c,a) if j<7 else tb(a)*xx(k,j-7,c,a) if j<9 else ta(a)*xt(k,c,a)+cA*xx(k,0,c,a)+cB*xx(k,1,c,a)-10.25*xx(k,2,c,a)-1.0625*xx(k,3,c,a)+lam(k)*xx(k,4,c,a)-sum(dz(k,p,c)*cx(p,a) for p in range(80)) if j==9 else tb(a)*xt(k,c,a)
def tK(k: Nat, t: Nat) -> Nat:
    return 0 if t==0 else 1 if t==1 else 0 if t==2 else 6 if t==3 else 0 if t==4 else 1 if t==5 else 0 if t==6 else 7 if t==7 else 0 if t==8 else 8 if t==9 else 0 if t==10 else 9 if t==11 else k+3 if t==12 else 0 if t==13 else 1 if t==14 else 2 if t==15 else 0
def tI(k: Nat, t: Nat) -> Nat:
    return 5 if t==0 else 7 if t==1 else 0 if t==2 else 0 if t==3 else 6 if t==4 else 8 if t==5 else 1 if t==6 else 1 if t==7 else 0 if t==8 else 2 if t==9 else 1 if t==10 else 3 if t==11 else 4 if t==12 else 9 if t==13 else 9 if t==14 else 10 if t==15 else 0
def tJ(k: Nat, t: Nat) -> Nat:
    return 0 if t==0 else 0 if t==1 else 0 if t==2 else 0 if t==3 else 1 if t==4 else 1 if t==5 else 1 if t==6 else 1 if t==7 else 2 if t==8 else 2 if t==9 else 3 if t==10 else 3 if t==11 else 4 if t==12 else 9 if t==13 else 10 if t==14 else 10 if t==15 else 0
def tC(k: Nat, t: Nat) -> Real:
    return 0.5625 if t==0 else 0.5625 if t==1 else cA if t==2 else 410 if t==3 else 0.4375 if t==4 else 0.4375 if t==5 else cB if t==6 else 17 if t==7 else -840.5 if t==8 else 420.25 if t==9 else -36.125 if t==10 else 18.0625 if t==11 else lam(k) if t==12 else 1/gam(k) if t==13 else 2/gam(k) if t==14 else 1/gam(k) if t==15 else 0
@table(3,16,220,780)
def XM(k: Nat, t: Nat, d: Nat, a: Nat) -> Real:
    s=tK(k,t)
    j=tJ(k,t)
    return sum(MM(s,a,b)*XF(k,j,d,b) for b in range(780))
def XG(k: Nat, t: Nat, c: Nat, d: Nat) -> Real:
    i=tI(k,t)
    return sum(XF(k,i,c,a)*XM(k,t,d,a) for a in range(780))
@table(3,220,220)
def XQ(k: Nat, c: Nat, d: Nat) -> Real:
    return sum(tC(k,t)*XG(k,t,c,d) for t in range(16))
def XR(k: Nat, c: Nat, d: Nat) -> Real:
    return (-0.000001 if c==d else 0) if c<140 else 2*dz(k,c-140,d)-(0 if d<140 else AA(k,c-140,d-140))
assert all(0<lam(k) and 0<gam(k) and psd(220,lambda c,d: XR(k,c,d)-XQ(k,c,d)) for k in range(3))

def pqp(t: Real) -> Real:
    return (0)*t**0+(213448307/2000000000)*t**1+(0)*t**2+(7418517/10000000000)*t**3+(1961/2000000000)*t**4
def pqn(t: Real) -> Real:
    return (64503683/2000000000)*t**0+(0)*t**1+(160414607/10000000000)*t**2+(0)*t**3+(0)*t**4
def pdp(t: Real) -> Real:
    return (0)*t**0+(213448307/1000000000)*t**1+(0)*t**2+(7418517/2500000000)*t**3+(1961/400000000)*t**4
def pdn(t: Real) -> Real:
    return (64503683/2000000000)*t**0+(0)*t**1+(481243821/10000000000)*t**2+(0)*t**3+(0)*t**4
def pw0(t: Real) -> Real:
    return (8830299983/34359738368)*t**0+(562118247/8589934592)*t**1+(1223754895/68719476736)*t**2+(1103054243/68719476736)*t**3+(0)*t**4+(0)*t**5+(0)*t**6+(0)*t**7+(5193647/68719476736)*t**8
def pw1(t: Real) -> Real:
    return (439914602273/549755813888)*t**0+(-349906138447/549755813888)*t**1+(266077063875/549755813888)*t**2+(-349490830187/1099511627776)*t**3+(174850414413/1099511627776)*t**4+(-60029427333/1099511627776)*t**5+(6463062043/549755813888)*t**6+(-773632205/549755813888)*t**7+(77828863/1099511627776)*t**8
def pw2(t: Real) -> Real:
    return (140492933217/68719476736)*t**0+(16492880877/8589934592)*t**1+(-138837771493/68719476736)*t**2+(87727957743/68719476736)*t**3+(-24226227131/68719476736)*t**4+(2354070879/68719476736)*t**5+(0)*t**6+(0)*t**7+(0)*t**8
cL=3.8983
def cAA(a: Real, b: Real) -> Real:
    return max(0,max(pqp(a**2)-pqn(b**2),pqn(a**2)-pqp(b**2)))**2*a**4
def cBB(a: Real, b: Real) -> Real:
    return 10*max(pqp(b**2)-pqn(a**2),pqn(b**2)-pqp(a**2))**2*b**3+2*b**2*max(pdp(b**2)-pdn(a**2),pdn(b**2)-pdp(a**2))**2
def cCC(a: Real, b: Real) -> Real:
    return b**2+1/pw0(a**2)
def cDD(a: Real, b: Real) -> Real:
    return 7.35-4/1.9+4/max(1.9,b)
@table(400000)
def ceA(i: Nat) -> Real:
    return cAA(real(i)/100000,(real(i)+1)/100000)
@table(400000)
def ceB(i: Nat) -> Real:
    return cBB(real(i)/100000,(real(i)+1)/100000)
@table(8600)
def ceC(i: Nat) -> Real:
    return cCC(real(i)/2000,(real(i)+1)/2000)
@table(8600)
def ceD(i: Nat) -> Real:
    return cDD(real(i)/2000,(real(i)+1)/2000)
assert all(i//50+255<i//50-255+k or ceB(i)+ceC(i//50-255+k)<=cL+ceA(i)*ceD(i//50-255+k) for i in range(400000) for k in range(511))
assert wc(0,0)==8830299983/34359738368 and wc(0,1)==562118247/8589934592 and wc(0,2)==1223754895/68719476736 and wc(0,3)==1103054243/68719476736 and wc(0,4)==0 and wc(0,5)==0 and wc(0,6)==0 and wc(0,7)==0 and wc(0,8)==5193647/68719476736 and wc(1,0)==439914602273/549755813888 and wc(1,1)==-349906138447/549755813888 and wc(1,2)==266077063875/549755813888 and wc(1,3)==-349490830187/1099511627776 and wc(1,4)==174850414413/1099511627776 and wc(1,5)==-60029427333/1099511627776 and wc(1,6)==6463062043/549755813888 and wc(1,7)==-773632205/549755813888 and wc(1,8)==77828863/1099511627776 and wc(2,0)==140492933217/68719476736 and wc(2,1)==16492880877/8589934592 and wc(2,2)==-138837771493/68719476736 and wc(2,3)==87727957743/68719476736 and wc(2,4)==-24226227131/68719476736 and wc(2,5)==2354070879/68719476736 and wc(2,6)==0 and wc(2,7)==0 and wc(2,8)==0

def mp(i0: Nat, i1: Nat) -> Nat: ...
def m1(i0: Nat) -> Nat: ...
def m2(i0: Nat) -> Nat: ...
def sp(i0: Nat, i1: Nat) -> Nat: ...
def s1(i0: Nat) -> Nat: ...
def s2(i0: Nat) -> Nat: ...
assert all(mp(p,q)<325 and sp(p,q)<253 and yl(m1(mp(p,q)))+yl(m2(mp(p,q)))==sl(sp(p,q)) and (m1(mp(p,q))==om(p) and m2(mp(p,q))==om(q) or m1(mp(p,q))==om(q) and m2(mp(p,q))==om(p)) and (s1(sp(p,q))==os(p) and s2(sp(p,q))==os(q) or s1(sp(p,q))==os(q) and s2(sp(p,q))==os(p)) for p in range(80) for q in range(80))
assert all(m1(m)<49 and m2(m)<49 and yl(m1(m))+yl(m2(m))<9 for m in range(325))
assert all(sn(s1(s))<30 and sn(s2(s))<30 for s in range(253))
@table(325,9,9,9)
def AH(m: Nat, n: Nat, a: Nat, b: Nat) -> Real:
    return sum(yc(m1(m),t)*yc(m2(m),u)*hcc(yi(m1(m),t)+yi(m2(m),u),yj(m1(m),t)+yj(m2(m),u),yk(m1(m),t)+yk(m2(m),u),n,a,b) for t in range(yn(m1(m))) for u in range(yn(m2(m))))
def bad(l: Nat, n: Nat) -> Nat:
    return (n-l)+(l+n)%2
assert all(bad(yl(m1(m))+yl(m2(m)),n)==0 or AH(m,n,a,b)==0 for m in range(325) for n in range(9) for a in range(n+1) for b in range(n-a+1))
@table(2,325,9,9,9,9)
def An1(k: Nat, m: Nat, j: Nat, n: Nat, a: Nat, b: Nat) -> Real:
    return sum(AH(m,j,c,d)*hk(k,a+c,b+d,n-a-b+(j-c-d)) for c in range(j+1) for d in range(j-c+1))
@table(2,325,325,9,9)
def Ang(k: Nat, m: Nat, o: Nat, n: Nat, j: Nat) -> Real:
    return sum(AH(m,n,a,b)*An1(k,o,j,n,a,b) for a in range(n+1) for b in range(n-a+1))
@table(253,9,19,19)
def rc(s: Nat, n: Nat, e: Nat, f: Nat) -> Real:
    return oc(s1(s),e)*oc(s2(s),f)/spw(e,f,sl(s)+n)
@table(2,17,19,19,19,19)
def rkt(k: Nat, n: Nat, e: Nat, f: Nat, g: Nat, h: Nat) -> Real:
    return rk0(k,xp(e)+xp(f),xp(g)+xp(h),n,0)
@table(2,253,9,9,19,19)
def Ra1(k: Nat, s: Nat, n: Nat, j: Nat, e: Nat, f: Nat) -> Real:
    return (-1)**j*sum(rc(s,j,g,h)*rkt(k,n+j,e,f,g,h) for g in range(sn(s1(s))) for h in range(sn(s2(s)))) if bad(sl(s),j)==0 else 0
@table(2,253,253,9,9)
def Rad(k: Nat, s: Nat, t: Nat, n: Nat, j: Nat) -> Real:
    return sum(rc(s,n,e,f)*Ra1(k,t,n,j,e,f) for e in range(sn(s1(s))) for f in range(sn(s2(s)))) if bad(sl(s),n)==0 else 0
def ER0(k: Nat, m: Nat, s: Nat, o: Nat, t: Nat) -> Real:
    return sum(sum(Ang(k,m,o,n,j)*Rad(k,s,t,n,j) for j in range(9)) if bad(sl(s),n)==0 else 0 for n in range(9))
def ER(k: Nat, p: Nat, q: Nat, r: Nat, t: Nat) -> Real:
    return onr(p)*onr(q)*(onr(r)*onr(t))*ER0(k,mp(p,q),sp(p,q),mp(r,t),sp(r,t))

def cl(i0: Nat, i1: Nat) -> Nat: ...
def ps(i0: Nat, i1: Nat) -> Nat: ...
def bn(i0: Nat, i1: Nat) -> Nat: ...
def bu(i0: Nat, i1: Nat, i2: Nat) -> Nat: ...
def bi(i0: Nat, i1: Nat) -> Nat: ...
def bs(i0: Nat, i1: Nat) -> Real: ...
def bg(i0: Nat) -> Nat: ...
def bj(i0: Nat) -> Nat: ...
def bo(i0: Nat) -> Nat: ...
def bd(i0: Nat) -> Real: ...
def zc(i0: Nat, i1: Nat) -> Nat: ...
def zr(i0: Nat, i1: Nat, i2: Nat) -> Nat: ...
def zi(i0: Nat, i1: Nat) -> Nat: ...
def zd(i0: Nat, i1: Nat, i2: Nat, i3: Nat) -> Real: ...
def cd(i0: Nat, i1: Nat, i2: Nat, i3: Nat) -> Real: ...
def zt(i0: Nat) -> Real: ...
def ze(i0: Nat) -> Real: ...
def EL(i0: Nat) -> Real: ...
assert all(cl(s,u)<8 and ps(s,u)<bn(s,cl(s,u)) and bu(s,cl(s,u),ps(s,u))==u for s in range(2) for u in range(6400))
assert all(bu(0,c,i)<6400 and cl(0,bu(0,c,i))==c and ps(0,bu(0,c,i))==i for c in range(8) for i in range(bn(0,c)))
@table(6400,6400)
def RR(u: Nat, v: Nat) -> Real:
    return ER(1,u//80,v//80,u%80,v%80)
assert all(cl(0,u)==cl(0,v) or RR(u,v)==0 for u in range(6400) for v in range(6400))
def BB(k: Nat, u: Nat) -> Real:
    return (bs(bg(k),u)*bd(bo(k)+bi(bg(k),u)) if bi(bg(k),u)<=bj(k) else 0) if cl(0,k)==cl(0,u) else 0
def BT(u: Nat, k: Nat) -> Real:
    return BB(k,u)
@table(6400,1000)
def RRp(u: Nat, i: Nat) -> Real:
    return RR(u,bu(0,cl(0,u),i))
@table(6400,1000)
def BBp(u: Nat, i: Nat) -> Real:
    return BB(u,bu(0,cl(0,u),i))
@table(6400,1000)
def BTp(u: Nat, i: Nat) -> Real:
    return BT(u,bu(0,cl(0,u),i))
def BR(u: Nat, v: Nat) -> Real:
    return sum(BBp(u,i)*RRp(v,i) for i in range(bn(0,cl(0,u)))) if cl(0,u)==cl(0,v) else 0
@table(6400,1000)
def BRp(u: Nat, i: Nat) -> Real:
    return BR(u,bu(0,cl(0,u),i))
def BRB(u: Nat, v: Nat) -> Real:
    return sum(BBp(u,i)*BRp(v,i) for i in range(bn(0,cl(0,u)))) if cl(0,u)==cl(0,v) else 0
@table(6400,6400)
def WW(u: Nat, v: Nat) -> Real:
    return sum(BTp(u,i)*BTp(v,i) for i in range(bn(0,cl(0,u)))) if cl(0,u)==cl(0,v) else 0
assert all(psd(bn(0,c),lambda i,j: (1 if bu(0,c,i)==bu(0,c,j) else 0)-BRB(bu(0,c,i),bu(0,c,j))) for c in range(8))

def de(p: Nat, q: Nat) -> Real:
    return 1 if p==q else 0
@table(8,80,780)
def OM1(s: Nat, q: Nat, a: Nat) -> Real:
    return sum(MM(s,a,b)*cx(q,b) for b in range(780))
@table(8,80,80)
def OM(s: Nat, p: Nat, q: Nat) -> Real:
    return sum(cx(p,a)*OM1(s,q,a) for a in range(780))
assert psd(160,lambda p,q: de(p,q)-de(p%2,q%2)*OM(0,p//2,q//2))
assert all(zc(p,q)<5 for p in range(80) for q in range(80))
def ZN(k: Nat, j: Nat, p: Nat, q: Nat, r: Nat, t: Nat) -> Real:
    return sum(zd(k,j,zi(p,q),i)*zd(k,j,zi(r,t),i) for i in range(zr(k,j,zc(p,q)))) if zc(p,q)==zc(r,t) else 0
@table(3,2,80,80)
def CN(k: Nat, j: Nat, p: Nat, q: Nat) -> Real:
    return sum(cd(k,j,p,i)*cd(k,j,q,i) for i in range(80))
def NE(k: Nat) -> Nat:
    return 4 if k==2 else 5
def TN(k: Nat, p: Nat, q: Nat, r: Nat, t: Nat) -> Real:
    return ZN(k,0,p,q,r,t)+ZN(k,1,p,r,t,q)-2*ZN(k,2,p,t,r,q)-ZN(k,2,p,r,t,q)+de(q,t)*(CN(k,1,p,r)-CN(k,0,p,r)+zt(k)*de(p,r))
def TR(k: Nat, u: Nat, v: Nat) -> Real:
    return WW(u,v)-TN(k,u//80,u%80,v//80,v%80)-TN(k,u%80,u//80,v%80,v//80)
def AR(k: Nat, p: Nat, q: Nat) -> Real:
    return AA(k,p,q)+ze(k)*de(p,q)-(sum(ZN(k,1,p,t,q,t) for t in range(80))+3*sum(ZN(k,2,p,t,q,t) for t in range(80))-2*sum(ZN(k,0,p,t,q,t) for t in range(80))-2*sum(ZN(k,0,t,p,t,q) for t in range(80))+sum(ZN(k,0,t,p,q,t) for t in range(80))+sum(ZN(k,0,p,t,t,q) for t in range(80)))-((real(NE(k))-1)*(CN(k,0,p,q)-CN(k,1,p,q))-2*(zt(k)*(real(NE(k))-1)+sum(CN(k,1,t,t) for t in range(80)))*de(p,q))
assert all(0<=zt(k) and 0<=ze(k) and psd(80,lambda p,q: AR(k,p,q)) and show(EL(k)+NE(k)*(cA+cB+gam(k)+ze(k))+(4*sum(ZN(k,0,t,p,t,p) for p in range(80) for t in range(80))-2*sum(ZN(k,0,t,p,p,t) for p in range(80) for t in range(80)))+NE(k)*(zt(k)*(real(NE(k))-1)+2*sum(CN(k,1,t,t) for t in range(80))))<=0 for k in range(3))
assert all(cl(1,u)==cl(1,v) or TR(k,u,v)==0 for k in range(3) for u in range(6400) for v in range(6400))
assert all(psd(bn(1,c),lambda i,j: TR(k,bu(1,c,i),bu(1,c,j))) for k in range(3) for c in range(8))

def tdo(I: Nat, i: Nat) -> Nat: ...
def tco(I: Nat) -> Real: ...
def EU(I: Nat) -> Real: ...
assert all(tdo(I,i)<50 for I in range(500) for i in range(5))
@table(50,50,50,50)
def tV(p: Nat, q: Nat, r: Nat, t: Nat) -> Real:
    return ER(0,p,q,r,t)
@table(50,50)
def tH(p: Nat, q: Nat) -> Real:
    return sum(ta(a)*cx(p,a)*OM1(0,q,a) for a in range(780))+sum(tb(a)*cx(p,a)*OM1(1,q,a) for a in range(780))-10*OM(6,p,q)-OM(7,p,q)
def tU(I: Nat, J: Nat, i: Nat, k: Nat, j: Nat, l: Nat, a: Nat, b: Nat) -> Real:
    return de(b,l) if a==j else de(b,k) if a==i else OM(0,tdo(I,a),tdo(J,b))
def tD(I: Nat, J: Nat, i: Nat, k: Nat, j: Nat, l: Nat) -> Real:
    return (tU(I,J,i,k,j,l,0,0)*tU(I,J,i,k,j,l,1,1)*tU(I,J,i,k,j,l,2,2)-tU(I,J,i,k,j,l,0,0)*tU(I,J,i,k,j,l,1,2)*tU(I,J,i,k,j,l,2,1)-tU(I,J,i,k,j,l,0,1)*tU(I,J,i,k,j,l,1,0)*tU(I,J,i,k,j,l,2,2)+tU(I,J,i,k,j,l,0,1)*tU(I,J,i,k,j,l,1,2)*tU(I,J,i,k,j,l,2,0)+tU(I,J,i,k,j,l,0,2)*tU(I,J,i,k,j,l,1,0)*tU(I,J,i,k,j,l,2,1)-tU(I,J,i,k,j,l,0,2)*tU(I,J,i,k,j,l,1,1)*tU(I,J,i,k,j,l,2,0))*(tU(I,J,i,k,j,l,3,3)*tU(I,J,i,k,j,l,4,4)-tU(I,J,i,k,j,l,3,4)*tU(I,J,i,k,j,l,4,3))
@table(500,500)
def tE(I: Nat, J: Nat) -> Real:
    return sum(tH(tdo(I,i),tdo(J,k))*tD(I,J,i,k,5,5) if i//3==k//3 else 0 for i in range(5) for k in range(5))+sum((((0 if j==i else tV(tdo(I,i),tdo(J,k),tdo(I,j),tdo(J,l))*tD(I,J,i,k,j,l)) if j//3==l//3 else 0) if i//3==k//3 else 0) for i in range(5) for k in range(5) for j in range(5) for l in range(5))/2
assert sum(tco(I)*(tE(I,J)-EU(0)*tD(I,J,5,5,5,5))*tco(J) for I in range(500) for J in range(500))<0

assert lam(2)==1
assert 0<lam(0)
assert 0<lam(1)
assert EU(0)<=EL(2)-7.851
assert lam(1)*(1.3547+6.25)<=EL(1)-EU(0)
assert lam(0)*(5*cL+0.00001-2.9774)<=EL(0)-EU(0)
```

## Proof

Comments that start with `-->` or `/->` are Lean's own output: what is new in the first goal and its hypotheses before the next tactic, apart from very long entries. In them, … is a subterm that hasn't changed since that goal or hypothesis was last shown.

```lean
-- Left out here: 1426 repetitive declarations (Config, unit, unitOf, …, S4).
section
noncomputable section
namespace X
open QM Finset Numerics QM.SpinOrbitals
lemma S2c (n f) : S2 n f = S2 n fun p q => f q p := sum_comm
lemma s12 (n f) : S4 n f = S4 n fun p q r t => f q p r t := by unfold S4 S2; exact sum_comm
lemma s23 (n f) : S4 n f = S4 n fun p q r t => f p r q t := by unfold S4 S2; exact sum_congr rfl fun _ _ => sum_comm
lemma s34 (n f) : S4 n f = S4 n fun p q r t => f p q t r := by unfold S4 S2; exact sum_congr rfl fun _ _ => sum_congr rfl fun _ _ => sum_comm
lemma S2e {n f g} (h : ∀ p < n, ∀ q < n, f p q = g p q) : S2 n f = S2 n g :=
  sum_congr rfl fun p hp => sum_congr rfl fun q hq => h p (mem_range.1 hp) q (mem_range.1 hq)
def ZZ (cl : ℕ → ℕ → ℕ) (rk : ℕ → ℕ) (L : ℕ → ℕ → ℕ → ℝ) (p q r t : ℕ) : ℝ :=
  if cl p q = cl r t then ∑ k ∈ range (rk (cl p q)), L p q k * L r t k else 0
def PS (n) (Z : ℕ → ℕ → ℕ → ℕ → ℝ) := ∀ v : ℕ → ℕ → Fock, 0 ≤ S4 n fun p q r t => Z p q r t * inner ℝ (v p q) (v r t)
lemma ZZeq {cl rk L K p q} (r t) (h : cl p q < K) : ZZ cl rk L p q r t = ∑ a ∈ (range K).sigma fun c => range (rk c), (if cl p q = a.1 then L p q a.2 else 0) * (if cl r t = a.1 then L r t a.2 else 0) := by
  rw [sum_sigma, sum_eq_single_of_mem _ (mem_range.2 h)]
  --> ⊢ ZZ cl rk L p q r t = ∑ s ∈ range (rk (cl p q)), (if cl p q = ⟨cl p q, s⟩.fst then L p q ⟨cl p q, s⟩.snd else 0) * if cl r t = ⟨cl p q, s⟩.fst then L r t ⟨cl p q, s⟩.snd else 0
  · simp [ZZ, eq_comm]
  --> ⊢ ∀ b ∈ range K, b ≠ cl p q → (∑ s ∈ range (rk b), (if cl p q = ⟨b, s⟩.fst then L p q ⟨b, s⟩.snd else 0) * if cl r t = ⟨b, s⟩.fst then L r t ⟨b, s⟩.snd else 0) = 0
  · intro b _ hb; /-> b : ℕ;  a✝ : b ∈ range K;  hb : b ≠ cl p q -/ simp [hb.symm]
lemma S2s {ι} (n) (s : Finset ι) (f : ℕ → ℕ → ι → ℝ) : (S2 n fun p q => ∑ a ∈ s, f p q a) = ∑ a ∈ s, S2 n fun p q => f p q a := by
  simp only [S2, sum_comm (t := s)]
lemma PSg {ι n Z} (s : Finset ι) (L : ℕ → ℕ → ι → ℝ) (h : ∀ p < n, ∀ q < n, ∀ r < n, ∀ t < n, Z p q r t = ∑ a ∈ s, L p q a * L r t a) : PS n Z := by
  intro v
  --> v : ℕ → ℕ → Fock  ⊢ 0 ≤ S4 n fun p q r t => Z p q r t * inner ℝ (v p q) (v r t)
  rw [S4, S2e fun p hp q hq => S2e fun r hr t ht => by rw [h p hp q hq r hr t ht, sum_mul]]
  --> ⊢ 0 ≤ S2 n fun p q => S2 n fun r t => ∑ i ∈ s, L p q i * L r t i * inner ℝ (v p q) (v r t)
  simp only [S2s]
  --> ⊢ 0 ≤ ∑ a ∈ s, S2 n fun p q => S2 n fun p_1 q_1 => L p q a * L p_1 q_1 a * inner ℝ (v p q) (v p_1 q_1)
  refine sum_nonneg fun a _ => (real_inner_self_nonneg (x := ∑ p ∈ range n, ∑ q ∈ range n, L p q a • v p q)).trans_eq ?_
  --> a : ι;  x✝ : a ∈ s
  --> ⊢ inner ℝ (∑ p ∈ range n, ∑ q ∈ range n, L p q a • v p q) (∑ p ∈ range n, ∑ q ∈ range n, L p q a • v p q) = …
  simp only [sum_inner]
  --> ⊢ ∑ x ∈ range n, ∑ i ∈ range n, inner ℝ (L x i a • v x i) … = …
  simp only [inner_sum, real_inner_smul_left, real_inner_smul_right]
  --> ⊢ ∑ x ∈ range n, ∑ x_1 ∈ range n, ∑ x_2 ∈ range n, ∑ x_3 ∈ range n, L x_2 x_3 a * (L x x_1 a * inner ℝ (v x x_1) (v x_2 x_3)) = …
  exact S2e fun _ _ _ _ => S2e fun _ _ _ _ => by ring
lemma PSZ {n cl K} (rk L) (h : ∀ p < n, ∀ q < n, cl p q < K) : PS n (ZZ cl rk L) :=
  PSg _ _ fun p hp q hq r _ t _ => ZZeq r t (h p hp q hq)
def so (p : ℕ) (s : Fin 2) := 2*p+s.1
@[simp] lemma som (p s) : so p s % 2 = s := by unfold so; omega
@[simp] lemma sod (p s) : so p s / 2 = p := by unfold so; omega
@[simp] lemma soe (p q s t) : so p s = so q t ↔ s = t ∧ p = q := by unfold so; omega
lemma sos (n) (f : ℕ → ℝ) : ∑ p ∈ range (2*n), f p = ∑ p ∈ range n, (f (so p 0) + f (so p 1)) := by
  induction n with
  | zero => simp
  | succ n h => simp [Nat.mul_succ, sum_range_succ, h, so, add_assoc]
section
variable {ct : ℕ → ℕ} (m : SpinOrbitals (· % 2) ct)
def gg (p q) := ∑ s, m.γ (so p s) (so q s)
def DD (p q r t) := ∑ s, ∑ u, m.Γ (so p s) (so q u) (so r s) (so t u)
lemma gsy (p q) : m.γ p q = m.γ q p := real_inner_comm _ _
lemma Gsy (p q r t) : m.Γ p q r t = m.Γ r t p q := real_inner_comm _ _
lemma Gan (p q r t) : m.Γ p q r t = -m.Γ p q t r := by unfold Γ; rw [m.aa t r, inner_neg_right]
lemma Gsw (p q r t) : m.Γ p q r t = m.Γ q p t r := by unfold Γ; rw [m.aa t r, m.aa q p, inner_neg_neg]
lemma cD {n Z} (h : PS n Z) : 0 ≤ S4 n fun p q r t => Z p q r t * DD m p q r t := by
  simp only [S4, DD, mul_sum, S2s]
  --> ⊢ 0 ≤ ∑ x, ∑ a, S2 n fun p q => S2 n fun p_1 q_1 => Z p q p_1 q_1 * m.Γ (so p x) (so q a) (so p_1 x) (so q_1 a)
  exact sum_nonneg fun s _ => sum_nonneg fun u _ => h fun p q => m.a (so q u) (m.a (so p s) m.Ψ)
lemma cQ {n Z} (h : PS n Z) : 0 ≤ S4 n fun p q r t => Z p q r t * (4*δ p r*δ q t-2*δ p t*δ q r-2*δ p r*gg m q t-2*δ q t*gg m p r+δ p t*gg m q r+δ q r*gg m p t+DD m p q r t) := by
  refine (sum_nonneg (s := univ) fun s _ => sum_nonneg (s := univ) fun u _ => h fun p q => m.c (so p s) (m.c (so q u) m.Ψ)).trans_eq ?_
  --> ⊢ (∑ i, ∑ i_1, S4 n fun p q r t => Z p q r t * inner ℝ ((m.c (so p i)) ((m.c (so q i_1)) m.Ψ)) ((m.c (so r i)) ((m.c (so t i_1)) m.Ψ))) = …
  simp only [S4, ← S2s]
  --> ⊢ (S2 n fun p q => S2 n fun p_1 q_1 => ∑ a, ∑ a_1, Z p q p_1 q_1 * inner ℝ ((m.c (so p a)) ((m.c (so q a_1)) m.Ψ)) ((m.c (so p_1 a)) ((m.c (so q_1 a_1)) m.Ψ))) = S2 n fun p q => S2 n fun r t => …
  refine S2e fun p _ q _ => S2e fun r _ t _ => ?_
  --> p : ℕ;  x✝³ : p < n;  q : ℕ;  x✝² : q < n;  r : ℕ;  x✝¹ : r < n;  t : ℕ;  x✝ : t < n
  --> ⊢ ∑ a, ∑ a_1, Z p q r t * inner ℝ … ((m.c (so r a)) ((m.c (so t a_1)) m.Ψ)) = …
  simp only [m.Q, gsy m (so r _) (so p _), gsy m (so r _) (so q _), gsy m (so t _) (so p _), gsy m (so t _) (so q _), Gsy m (so r _) (so t _)]
  --> ⊢ ∑ x, ∑ x_1, Z p q r t * (δ (so p x) (so r x) * δ (so q x_1) (so t x_1) - δ (so p x) (so t x_1) * δ (so q x_1) (so r x) - δ (so p x) (so r x) * m.γ (so q x_1) (so t x_1) - δ (so q x_1) (so t x_1) * m.γ (so p x) (so r x) + δ (so p x) (so t x_1) * m.γ (so q x_1) (so r x) + δ (so q x_1) (so r x) * m.γ (so p x) (so t x_1) + m.Γ (so p x) (so q x_1) (so r x) (so t x_1)) = …
  simp [gg, DD, δ]; split_ifs <;> ring
def ex (s u p q) := m.c (so q u) (m.a (so p s) m.Ψ)
lemma cG {n Z} (h : PS n Z) : 0 ≤ S4 n fun p q r t => Z p q r t * (δ q t*gg m p r+DD m p t q r) := by
  refine (h fun p q => ex m 0 0 p q + ex m 1 1 p q).trans_eq (S2e fun p _ q _ => S2e fun r _ t _ => ?_)
  --> p : ℕ;  x✝³ : p < n;  q : ℕ;  x✝² : q < n;  r : ℕ;  x✝¹ : r < n;  t : ℕ;  x✝ : t < n
  --> ⊢ (fun p q r t => Z p q r t * inner ℝ (ex m 0 0 p q + ex m 1 1 p q) (ex m 0 0 r t + ex m 1 1 r t)) p q r t = (fun p q r t => …) p q r t
  simp only [ex, inner_add_left, inner_add_right, m.G, Gan m _ _ (so r _) (so q _)]
  --> ⊢ Z p q r t * (δ (so q 0) (so t 0) * m.γ (so p 0) (so r 0) - -m.Γ (so p 0) (so t 0) (so q 0) (so r 0) + (δ (so q 1) (so t 0) * m.γ (so p 1) (so r 0) - -m.Γ (so p 1) (so t 0) (so q 1) (so r 0)) + (δ (so q 0) (so t 1) * m.γ (so p 0) (so r 1) - -m.Γ (so p 0) (so t 1) (so q 0) (so r 1) + (δ (so q 1) (so t 1) * m.γ (so p 1) (so r 1) - -m.Γ (so p 1) (so t 1) (so q 1) (so r 1)))) = …
  congr 1; simp [gg, DD, δ]; /-> ⊢ (if q = t then m.γ (so p 0) (so r 0) else 0) + … + … + (… + ((if q = t then m.γ (so p 1) (so r 1) else 0) + …)) = (if q = t then m.γ (so p 0) (so r 0) + m.γ (so p 1) (so r 1) else 0) + (m.Γ (so p 0) (so t 0) (so q 0) (so r 0) + m.Γ (so p 0) (so t 1) (so q 0) (so r 1) + (m.Γ (so p 1) (so t 0) (so q 1) (so r 0) + m.Γ (so p 1) (so t 1) (so q 1) (so r 1))) -/ split_ifs <;> ring
lemma cG1 {n Z} (h : PS n Z) : 0 ≤ S4 n fun p q r t => Z p q r t * (3*δ q t*gg m p r-2*DD m p t r q-DD m p t q r) := by
  have := add_nonneg (h (ex m 0 1)) (h (ex m 1 0))
  --> this : 0 ≤ (S4 n fun p q r t => Z p q r t * inner ℝ (ex m 0 1 p q) (ex m 0 1 r t)) + S4 n fun p q r t => Z p q r t * inner ℝ (ex m 1 0 p q) (ex m 1 0 r t)
  refine (add_nonneg (add_nonneg this this) (h fun p q => ex m 0 0 p q - ex m 1 1 p q)).trans_eq ?_
  --> ⊢ (((S4 n fun p q r t => Z p q r t * inner ℝ (ex m 0 1 p q) (ex m 0 1 r t)) + S4 n fun p q r t => Z p q r t * inner ℝ (ex m 1 0 p q) (ex m 1 0 r t)) + ((S4 n fun p q r t => Z p q r t * inner ℝ (ex m 0 1 p q) (ex m 0 1 r t)) + S4 n fun p q r t => Z p q r t * inner ℝ (ex m 1 0 p q) (ex m 1 0 r t)) + S4 n fun p q r t => Z p q r t * inner ℝ (ex m 0 0 p q - ex m 1 1 p q) (ex m 0 0 r t - ex m 1 1 r t)) = …
  simp only [S4, S2, ← sum_add_distrib]
  refine S2e fun p _ q _ => S2e fun r _ t _ => ?_
  --> p : ℕ;  x✝³ : p < n;  q : ℕ;  x✝² : q < n;  r : ℕ;  x✝¹ : r < n;  t : ℕ;  x✝ : t < n
  --> ⊢ Z p q r t * inner ℝ (ex m 0 1 p q) (ex m 0 1 r t) + Z p q r t * inner ℝ (ex m 1 0 p q) (ex m 1 0 r t) + (Z p q r t * inner ℝ (ex m 0 1 p q) (ex m 0 1 r t) + Z p q r t * inner ℝ (ex m 1 0 p q) (ex m 1 0 r t)) + Z p q r t * inner ℝ (ex m 0 0 p q - ex m 1 1 p q) (ex m 0 0 r t - ex m 1 1 r t) = Z p q r t * (3 * δ q t * gg m p r - 2 * DD m p t r q - DD m p t q r)
  simp only [ex, DD, inner_sub_left, inner_sub_right, m.G, Gan m _ _ (so r _) (so q _)]
  simp [gg, δ]; split_ifs <;> ring
lemma integ (k : ℕ) : ∀ (z : ℤ) (u : Fock), 0 ≤ z*(z-1)*‖u‖^2 - 2*(z-1)*∑ p ∈ range k, ‖m.a p u‖^2 + ∑ p ∈ range k, ∑ q ∈ range k, ‖m.a q (m.a p u)‖^2 := by
  induction k with
  | zero =>
    --> ⊢ ∀ (z : ℤ) (u : Fock), 0 ≤ ↑z * (↑z - 1) * ‖u‖ ^ 2 - 2 * (↑z - 1) * ∑ p ∈ range 0, ‖(m.a p) u‖ ^ 2 + ∑ p ∈ range 0, ∑ q ∈ range 0, ‖(m.a q) ((m.a p) u)‖ ^ 2
    intro z u
    --> z : ℤ;  u : Fock
    have : 0 ≤ z*(z-1) := by nlinarith [Int.le_self_sq z]
    have : (0:ℝ) ≤ z*(z-1) := by exact_mod_cast this
    simp; /-> ⊢ 0 ≤ ↑z * (↑z - 1) * ‖u‖ ^ 2 -/ positivity
  | succ k ih =>
    --> ih : ∀ (z : ℤ) (u : Fock), 0 ≤ ↑z * (↑z - 1) * ‖u‖ ^ 2 - 2 * (↑z - 1) * ∑ p ∈ range k, ‖(m.a p) u‖ ^ 2 + ∑ p ∈ range k, ∑ q ∈ range k, ‖(m.a q) ((m.a p) u)‖ ^ 2
    --> ⊢ ∀ (z : ℤ) (u : Fock), 0 ≤ ↑z * (↑z - 1) * ‖u‖ ^ 2 - 2 * (↑z - 1) * ∑ p ∈ range (k + 1), ‖(m.a p) u‖ ^ 2 + ∑ p ∈ range (k + 1), ∑ q ∈ range (k + 1), ‖(m.a q) ((m.a p) u)‖ ^ 2
    intro z u
    --> z : ℤ;  u : Fock
    have a := ih (z-1) (m.a k u)
    --> a : 0 ≤ ↑(z - 1) * (↑(z - 1) - 1) * ‖(m.a k) u‖ ^ 2 - 2 * (↑(z - 1) - 1) * ∑ p ∈ range k, ‖(m.a p) ((m.a k) u)‖ ^ 2 + ∑ p ∈ range k, ∑ q ∈ range k, ‖(m.a q) ((m.a p) ((m.a k) u))‖ ^ 2
    have b := ih z (m.c k u)
    --> b : 0 ≤ ↑z * (↑z - 1) * ‖(m.c k) u‖ ^ 2 - 2 * (↑z - 1) * ∑ p ∈ range k, ‖(m.a p) ((m.c k) u)‖ ^ 2 + ∑ p ∈ range k, ∑ q ∈ range k, ‖(m.a q) ((m.a p) ((m.c k) u))‖ ^ 2
    have n (w) : ‖m.c k w‖^2 = ‖w‖^2-‖m.a k w‖^2 := by simpa [δ] using m.inner_c k k w w
    have c (p) (hp : p ∈ range k) (w) : m.a p (m.c k w) = -m.c k (m.a p w) := by simp [m.ac, δ, (mem_range.1 hp).ne]
    have sw (p) : ‖m.a k (m.a p u)‖ = ‖m.a p (m.a k u)‖ := by rw [m.aa, norm_neg]
    have e1 (p) (hp : p ∈ range k) : ‖m.a p (m.c k u)‖^2 = ‖m.a p u‖^2-‖m.a p (m.a k u)‖^2 := by rw [c p hp, norm_neg, n, sw]
    have e2 (p) (hp : p ∈ range k) (q) (hq : q ∈ range k) : ‖m.a q (m.a p (m.c k u))‖^2 = ‖m.a q (m.a p u)‖^2-‖m.a q (m.a p (m.a k u))‖^2 := by
      simp only [c p hp, c q hq, map_neg, norm_neg, n, m.aa k q, m.aa k p]
    have z0 : ‖m.a k (m.a k u)‖^2 = 0 := by
      have := congrArg (inner ℝ (m.a k (m.a k u))) (m.aa k k u)
      --> this : inner ℝ ((m.a k) ((m.a k) u)) ((m.a k) ((m.a k) u)) = inner ℝ ((m.a k) ((m.a k) u)) (-(m.a k) ((m.a k) u))
      rw [inner_neg_right, real_inner_self_eq_norm_sq] at this; /-> this : ‖(m.a k) ((m.a k) u)‖ ^ 2 = -‖(m.a k) ((m.a k) u)‖ ^ 2 -/ linarith
    rw [sum_congr rfl e1, sum_congr rfl fun p hp => sum_congr rfl (e2 p hp), n] at b
    --> b : 0 ≤ ↑z * (↑z - 1) * (‖u‖ ^ 2 - ‖(m.a k) u‖ ^ 2) - 2 * (↑z - 1) * ∑ x ∈ range k, (‖(m.a x) u‖ ^ 2 - ‖(m.a x) ((m.a k) u)‖ ^ 2) + ∑ p ∈ range k, ∑ x ∈ range k, (‖(m.a x) ((m.a p) u)‖ ^ 2 - ‖(m.a x) ((m.a p) ((m.a k) u))‖ ^ 2)
    simp only [sum_range_succ, sum_add_distrib, sum_sub_distrib, sw, z0] at b ⊢
    --> b : 0 ≤ … - 2 * (↑z - 1) * (∑ x ∈ range k, ‖(m.a x) u‖ ^ 2 - ∑ x ∈ range k, ‖(m.a x) ((m.a k) u)‖ ^ 2) + (∑ x ∈ range k, ∑ x_1 ∈ range k, ‖(m.a x_1) ((m.a x) u)‖ ^ 2 - ∑ x ∈ range k, ∑ x_1 ∈ range k, ‖(m.a x_1) ((m.a x) ((m.a k) u))‖ ^ 2)
    --> ⊢ 0 ≤ ↑z * (↑z - 1) * ‖u‖ ^ 2 - 2 * (↑z - 1) * (∑ p ∈ range k, ‖(m.a p) u‖ ^ 2 + ‖(m.a k) u‖ ^ 2) + (∑ x ∈ range k, ∑ q ∈ range k, ‖(m.a q) ((m.a x) u)‖ ^ 2 + ∑ q ∈ range k, ‖(m.a q) ((m.a k) u)‖ ^ 2 + (∑ q ∈ range k, ‖(m.a q) ((m.a k) u)‖ ^ 2 + 0))
    push_cast at a; /-> a : 0 ≤ (↑z - 1) * (↑z - 1 - 1) * ‖(m.a k) u‖ ^ 2 - 2 * (↑z - 1 - 1) * … + … -/ linarith
lemma cT (n N : ℕ) : 0 ≤ N*(N-1) - 2*(N-1)*∑ p ∈ range n, gg m p p + S2 n fun p q => DD m p q p q := by
  have := integ m (2*n) N m.Ψ
  --> this : 0 ≤ ↑↑N * (↑↑N - 1) * ‖m.Ψ‖ ^ 2 - 2 * (↑↑N - 1) * ∑ p ∈ range (2 * n), ‖(m.a p) m.Ψ‖ ^ 2 + ∑ p ∈ range (2 * n), ∑ q ∈ range (2 * n), ‖(m.a q) ((m.a p) m.Ψ)‖ ^ 2
  simp only [sos, ← real_inner_self_eq_norm_sq, m.normal, S2, gg, DD, γ, Γ, Fin.sum_univ_two, sum_add_distrib, Int.cast_natCast] at this ⊢
  linarith
def CC (n) (p q) := ((ct 0:ℝ)+ct 1-1)*gg m p q - ∑ t ∈ range n, DD m p t q t
lemma psadd {n A B} (a : psd n A) (b : psd n B) : psd n fun i j => A i j+B i j := fun v => by
  simpa only [mul_add, add_mul, sum_add_distrib] using add_nonneg (a v) (b v)
lemma sim (n s) (f : ℕ → ℝ) : ∑ r ∈ (range n).image (so · s), f r = ∑ r ∈ range n, f (so r s) := sum_image (by intro a _ b _; /-> a : ℕ;  a✝¹ : a ∈ ↑(range n);  b : ℕ;  a✝ : b ∈ ↑(range n)  ⊢ (fun x => so x s) a = (fun x => so x s) b → a = b -/ simp)
lemma cC (n) : psd n (CC m n) := by
  have h (s u : Fin 2) := m.psd_contraction s (I := (range n).image (so · s)) (by simp) n (so · u)
  --> h : ∀ (s u : Fin 2), psd n fun i j => (↑(ct ↑s) - δ (so j u % 2) ↑s) * m.γ (so i u) (so j u) - ∑ r ∈ image (fun x => so x s) (range n), m.Γ (so i u) r (so j u) r
  refine psd_congr (psadd (psadd (h 0 0) (h 0 1)) (psadd (h 1 0) (h 1 1))) fun p _ q _ => ?_
  --> p : ℕ;  x✝¹ : p < n;  q : ℕ;  x✝ : q < n  ⊢ (long)
  simp only [sim]; simp [CC, gg, DD, δ, sum_add_distrib]; ring
lemma cH (n) : psd n fun p q => 2*δ p q*((ct 0:ℝ)+ct 1-∑ t ∈ range n, gg m t t) - CC m n p q := by
  have h (s u : Fin 2) := m.psd_outside s (I := (range n).image (so · s)) (by simp) n (fun p => m.c (so p u) m.Ψ)
  --> h : ∀ (s u : Fin 2), psd n fun i j => inner ℝ ((m.c (so i u)) m.Ψ) ((m.total ↑s) ((m.c (so j u)) m.Ψ)) - ∑ r ∈ image (fun x => so x s) (range n), inner ℝ ((m.a r) ((m.c (so i u)) m.Ψ)) ((m.a r) ((m.c (so j u)) m.Ψ))
  have e (r p q) : inner ℝ (m.a r (m.c p m.Ψ)) (m.a r (m.c q m.Ψ)) = δ r p*(δ r q - m.γ r q) - δ r q*m.γ p r+δ p q*m.γ r r-m.Γ p r q r := by
    have : inner ℝ m.Ψ (m.c q (m.a r m.Ψ)) = m.γ r q := by rw [real_inner_comm, m.adjoint]; /-> ⊢ inner ℝ ((m.a r) m.Ψ) ((m.a q) m.Ψ) = m.γ r q -/ rfl
    rw [Gsw, Gsy, gsy m p r]
    --> ⊢ … = δ r p * (δ r q - m.γ r q) - δ r q * m.γ r p + δ p q * m.γ r r - m.Γ r q r p
    simp only [m.ac, inner_sub_left, inner_sub_right, real_inner_smul_left, real_inner_smul_right, m.inner_c, this, m.normal]
    --> ⊢ δ r q * (δ r p * 1) - δ r q * inner ℝ ((m.c p) ((m.a r) m.Ψ)) m.Ψ - (δ r p * m.γ r q - (δ p q * inner ℝ ((m.a r) m.Ψ) ((m.a r) m.Ψ) - inner ℝ ((m.a q) ((m.a r) m.Ψ)) ((m.a p) ((m.a r) m.Ψ)))) = …
    simp only [m.adjoint, γ, Γ]; /-> ⊢ δ r q * (δ r p * 1) - δ r q * inner ℝ ((m.a r) m.Ψ) ((m.a p) m.Ψ) - (δ r p * inner ℝ ((m.a r) m.Ψ) ((m.a q) m.Ψ) - …) = δ r p * (δ r q - inner ℝ ((m.a r) m.Ψ) ((m.a q) m.Ψ)) - δ r q * inner ℝ ((m.a r) m.Ψ) ((m.a p) m.Ψ) + δ p q * inner ℝ ((m.a r) m.Ψ) ((m.a r) m.Ψ) - inner ℝ ((m.a q) ((m.a r) m.Ψ)) ((m.a p) ((m.a r) m.Ψ)) -/ ring
  have f (s p q) : inner ℝ (m.c p m.Ψ) (m.total s (m.c q m.Ψ)) = (ct s+δ (q%2) s)*(δ p q-m.γ p q) := by
    rw [gsy]; simp only [m.total_c, m.total_Ψ, map_smul, inner_add_right, real_inner_smul_right, m.inner_c, m.normal, γ]; /-> ⊢ ↑(ct s) * (δ p q * 1 - inner ℝ ((m.a q) m.Ψ) ((m.a p) m.Ψ)) + δ (q % 2) s * (δ p q * 1 - inner ℝ ((m.a q) m.Ψ) ((m.a p) m.Ψ)) = (↑(ct s) + δ (q % 2) s) * (δ p q - inner ℝ ((m.a q) m.Ψ) ((m.a p) m.Ψ)) -/ ring
  refine psd_congr (psadd (psadd (h 0 0) (h 0 1)) (psadd (h 1 0) (h 1 1))) fun p hp q hq => ?_
  --> p : ℕ;  hp : p < n;  q : ℕ;  hq : q < n  ⊢ (long)
  simp only [sim, e, f, sum_add_distrib, sum_sub_distrib, ← mul_sum]
  simp [CC, gg, DD, δ, sum_add_distrib, hp, hq]; split_ifs <;> ring
end
/-- Lin n g D x c A T : x is the affine functional with these coefficients. -/
def Val (n : ℕ) (g : ℕ → ℕ → ℝ) (D : ℕ → ℕ → ℕ → ℕ → ℝ) (A : ℕ → ℕ → ℝ) (T : ℕ → ℕ → ℕ → ℕ → ℝ) :=
  S2 n (fun p q => A p q*g p q) + S4 n fun p q r t => T p q r t*D p q r t
lemma S4a (n) (f g : ℕ → ℕ → ℕ → ℕ → ℝ) : (S4 n fun p q r t => f p q r t+g p q r t) = S4 n f+S4 n g := by simp only [S4,S2,sum_add_distrib]
lemma S4b (n) (f g : ℕ → ℕ → ℕ → ℕ → ℝ) : (S4 n fun p q r t => f p q r t-g p q r t) = S4 n f-S4 n g := by simp only [S4,S2,sum_sub_distrib]
lemma S4m (n c) (f : ℕ → ℕ → ℕ → ℕ → ℝ) : (S4 n fun p q r t => c*f p q r t) = c*S4 n f := by simp only [S4,S2,mul_sum]
lemma S4n (n c) (f g : ℕ → ℕ → ℕ → ℕ → ℝ) : (S4 n fun p q r t => g p q r t*(c*f p q r t)) = c*S4 n fun p q r t => g p q r t*f p q r t := by simp only [S4,S2,mul_sum,mul_left_comm]
lemma S2a (n) (f g : ℕ → ℕ → ℝ) : (S2 n fun p q => f p q+g p q) = S2 n f+S2 n g := by simp only [S2,sum_add_distrib]
lemma S2b (n) (f g : ℕ → ℕ → ℝ) : (S2 n fun p q => f p q-g p q) = S2 n f-S2 n g := by simp only [S2,sum_sub_distrib]
lemma S2m (n c) (f : ℕ → ℕ → ℝ) : (S2 n fun p q => c*f p q) = c*S2 n f := by simp only [S2,mul_sum]
lemma S2n (n c) (f g : ℕ → ℕ → ℝ) : (S2 n fun p q => g p q*(c*f p q)) = c*S2 n fun p q => g p q*f p q := by simp only [S2,mul_sum,mul_left_comm]
section
variable (n : ℕ) (Z D : ℕ → ℕ → ℕ → ℕ → ℝ) (g A : ℕ → ℕ → ℝ)
lemma k0 : (S4 n fun p q r t => Z p q r t*(δ r t*g p q)) = S2 n fun p q => (∑ t ∈ range n, Z p q t t)*g p q :=
  S2e fun p _ q _ => by rw [sum_mul]; /-> ⊢ S2 n ((fun p q r t => Z p q r t * (δ r t * g p q)) p q) = ∑ i ∈ range n, Z p q i i * g p q -/ exact sum_congr rfl fun r h => by simp [δ, mem_range.1 h]
lemma k1 : (S4 n fun p q r t => Z p q r t*(δ q t*g p r)) = S2 n fun p q => (∑ t ∈ range n, Z p t q t)*g p q := by rw [s23,k0]
lemma k2 : (S4 n fun p q r t => Z p q r t*(δ p t*g q r)) = S2 n fun p q => (∑ t ∈ range n, Z t p q t)*g p q := by rw [s12,k1]
lemma k3 : (S4 n fun p q r t => Z p q r t*(δ q r*g p t)) = S2 n fun p q => (∑ t ∈ range n, Z p t t q)*g p q := by rw [s34,k1]
lemma k4 : (S4 n fun p q r t => Z p q r t*(δ p r*g q t)) = S2 n fun p q => (∑ t ∈ range n, Z t p t q)*g p q := by rw [s34,k2]
lemma k5 : (S2 n fun p q => g p q*δ p q) = ∑ p ∈ range n, g p p := sum_congr rfl fun r h => by simp [δ, mem_range.1 h]
lemma k6 : (S2 n fun p q => δ p q*g p q) = ∑ p ∈ range n, g p p := sum_congr rfl fun r h => by simp [δ, mem_range.1 h]
lemma k7 : (S4 n fun p q r t => δ q t*(A p r*D p q r t)) = S2 n fun p q => A p q*∑ t ∈ range n, D p t q t := by
  simpa only [mul_comm, mul_left_comm, mul_assoc] using k1 n D A
end
def A1 (n : ℕ) (Q G F : ℕ → ℕ → ℕ → ℕ → ℝ) (p q : ℕ) : ℝ :=
  (∑ t ∈ range n, G p t q t)+3*(∑ t ∈ range n, F p t q t)-2*(∑ t ∈ range n, Q p t q t)-2*(∑ t ∈ range n, Q t p t q)+(∑ t ∈ range n, Q t p q t)+(∑ t ∈ range n, Q p t t q)
lemma cone1 {ct n Q G F} (m : SpinOrbitals (· % 2) ct) (hQ : PS n Q) (hG : PS n G) (hF : PS n F) :
    0 ≤ 4*S2 n (fun p t => Q t p t p)-2*S2 n (fun p t => Q t p p t) + Val n (gg m) (DD m) (A1 n Q G F) fun p q r t => Q p q r t+G p r t q-2*F p t r q-F p r t q := by
  have a := cQ m hQ; have b := cG m hG; have c := cG1 m hF
  --> a : 0 ≤ S4 n fun p q r t => Q p q r t * (4 * δ p r * δ q t - 2 * δ p t * δ q r - 2 * δ p r * gg m q t - 2 * δ q t * gg m p r + δ p t * gg m q r + δ q r * gg m p t + DD m p q r t)
  --> b : 0 ≤ S4 n fun p q r t => G p q r t * (δ q t * gg m p r + DD m p t q r)
  --> c : 0 ≤ S4 n fun p q r t => F p q r t * (3 * δ q t * gg m p r - 2 * DD m p t r q - DD m p t q r)
  have e (Z : ℕ → ℕ → ℕ → ℕ → ℝ) : (S4 n fun p q r t => Z p q r t*DD m p t q r) = S4 n fun p q r t => Z p r t q*DD m p q r t := by rw [s34,s23]
  have f : (S4 n fun p q r t => F p q r t*DD m p t r q) = S4 n fun p q r t => F p t r q*DD m p q r t := by rw [s34,s23,s34]
  simp only [Val,A1,mul_add,mul_sub,add_mul,sub_mul,mul_assoc,S4a,S4b,S4m,S4n,S2a,S2b,S2m,k1,k2,k3,k4,k5,e,f] at a b c ⊢
  --> a : 0 ≤ ((((4 * ∑ p ∈ range n, ∑ t ∈ range n, Q t p t p - 2 * ∑ p ∈ range n, ∑ t ∈ range n, Q t p p t - 2 * S2 n fun p q => (∑ t ∈ range n, Q t p t q) * gg m p q) - 2 * S2 n fun p q => (∑ t ∈ range n, Q p t q t) * gg m p q) + S2 n fun p q => (∑ t ∈ range n, Q t p q t) * gg m p q) + S2 n fun p q => (∑ t ∈ range n, Q p t t q) * gg m p q) + S4 n fun p q r t => Q p q r t * DD m p q r t
  --> b : 0 ≤ (S2 n fun p q => (∑ t ∈ range n, G p t q t) * gg m p q) + S4 n fun p q r t => G p r t q * DD m p q r t
  --> c : 0 ≤ ((3 * S2 n fun p q => (∑ t ∈ range n, F p t q t) * gg m p q) - 2 * S4 n fun p q r t => F p t r q * DD m p q r t) - S4 n fun p q r t => F p r t q * DD m p q r t
  --> ⊢ (long)
  simp only [S2] at a b c ⊢
  --> a : 0 ≤ … - 2 * ∑ x ∈ range n, ∑ x_1 ∈ range n, (∑ t ∈ range n, Q t x t x_1) * gg m x x_1 - 2 * ∑ x ∈ range n, ∑ x_1 ∈ range n, (∑ t ∈ range n, Q x t x_1 t) * gg m x x_1 + ∑ x ∈ range n, ∑ x_1 ∈ range n, (∑ t ∈ range n, Q t x x_1 t) * gg m x x_1 + ∑ x ∈ range n, ∑ x_1 ∈ range n, (∑ t ∈ range n, Q x t t x_1) * gg m x x_1 + …
  --> b : 0 ≤ ∑ x ∈ range n, ∑ x_1 ∈ range n, (∑ t ∈ range n, G x t x_1 t) * gg m x x_1 + …
  --> c : 0 ≤ (3 * ∑ x ∈ range n, ∑ x_1 ∈ range n, (∑ t ∈ range n, F x t x_1 t) * gg m x x_1 - …) - …
  --> ⊢ (long)
  linarith
lemma pgr {n A} (h : psd n A) (L : ℕ → ℕ → ℝ) : 0 ≤ S2 n fun p q => (∑ k ∈ range n, L p k*L q k)*A p q := by
  simp only [sum_mul,S2s]
  --> ⊢ 0 ≤ ∑ a ∈ range n, S2 n fun p q => L p a * L q a * A p q
  exact sum_nonneg fun k _ => (h (L · k)).trans_eq (S2e fun _ _ _ _ => by ring)
lemma cone2 {ct n} (m : SpinOrbitals (· % 2) ct) (N : ℕ) (hN : (ct 0:ℝ)+ct 1 = N) (C H : ℕ → ℕ → ℝ) (z : ℝ) (hz : 0 ≤ z)
    (hC : ∀ A, psd n A → 0 ≤ S2 n fun p q => C p q*A p q) (hH : ∀ A, psd n A → 0 ≤ S2 n fun p q => H p q*A p q) :
    0 ≤ N*(z*(N-1)+2*∑ t ∈ range n, H t t) + Val n (gg m) (DD m) (fun p q => (N-1)*(C p q-H p q)-2*(z*(N-1)+∑ t ∈ range n, H t t)*δ p q) fun p q r t => δ q t*(H p r-C p r+z*δ p r) := by
  have a := hC _ (cC m n); have b := hH _ (cH m n); have c := mul_nonneg hz (cT m n N)
  --> a : 0 ≤ S2 n fun p q => C p q * CC m n p q
  --> b : 0 ≤ S2 n fun p q => H p q * (2 * δ p q * (↑(ct 0) + ↑(ct 1) - ∑ t ∈ range n, gg m t t) - CC m n p q)
  --> c : 0 ≤ z * (↑N * (↑N - 1) - 2 * (↑N - 1) * ∑ p ∈ range n, gg m p p + S2 n fun p q => DD m p q p q)
  simp only [mul_right_comm 2 (δ _ _)] at b
  --> b : 0 ≤ S2 n fun p q => H p q * (2 * (↑(ct 0) + ↑(ct 1) - ∑ t ∈ range n, gg m t t) * δ p q - CC m n p q)
  simp only [Val,mul_assoc,k7]
  --> ⊢ 0 ≤ … + ((S2 n fun p q => ((↑N - 1) * (C p q - H p q) - 2 * (… * δ p q)) * gg m p q) + S2 n fun p q => (H p q - C p q + z * δ p q) * ∑ t ∈ range n, DD m p t q t)
  simp only [CC,hN] at a b
  --> a : 0 ≤ S2 n fun p q => C p q * ((↑N - 1) * gg m p q - ∑ t ∈ range n, DD m p t q t)
  --> b : 0 ≤ S2 n fun p q => H p q * (2 * (↑N - ∑ t ∈ range n, gg m t t) * δ p q - ((↑N - 1) * gg m p q - ∑ t ∈ range n, DD m p t q t))
  simp only [mul_add,mul_sub,add_mul,sub_mul,mul_assoc,S2a,S2b,S2m,S2n,k5,k6] at a b ⊢
  --> a : 0 ≤ ((↑N * S2 n fun p q => C p q * gg m p q) - 1 * S2 n fun p q => C p q * gg m p q) - S2 n fun p q => C p q * ∑ t ∈ range n, DD m p t q t
  --> b : 0 ≤ 2 * (↑N * ∑ p ∈ range n, H p p) - 2 * ((∑ t ∈ range n, gg m t t) * ∑ p ∈ range n, H p p) - (((↑N * S2 n fun p q => H p q * gg m p q) - 1 * S2 n fun p q => H p q * gg m p q) - S2 n fun p q => H p q * ∑ t ∈ range n, DD m p t q t)
  --> ⊢ (long)
  simp only [S2] at a b c ⊢
  --> a : 0 ≤ ↑N * ∑ x ∈ range n, ∑ x_1 ∈ range n, C x x_1 * gg m x x_1 - 1 * ∑ x ∈ range n, ∑ x_1 ∈ range n, C x x_1 * gg m x x_1 - ∑ x ∈ range n, ∑ x_1 ∈ range n, C x x_1 * ∑ t ∈ range n, DD m x t x_1 t
  --> b : 0 ≤ … - (↑N * ∑ x ∈ range n, ∑ x_1 ∈ range n, H x x_1 * gg m x x_1 - 1 * ∑ x ∈ range n, ∑ x_1 ∈ range n, H x x_1 * gg m x x_1 - ∑ x ∈ range n, ∑ x_1 ∈ range n, H x x_1 * ∑ t ∈ range n, DD m x t x_1 t)
  --> c : 0 ≤ z * (… + ∑ x ∈ range n, ∑ x_1 ∈ range n, DD m x x_1 x x_1)  ⊢ (long)
  linarith
lemma Dsw {ct} (m : SpinOrbitals (· % 2) ct) (n) (T : ℕ → ℕ → ℕ → ℕ → ℝ) : (S4 n fun p q r t => T q p t r*DD m p q r t) = S4 n fun p q r t => T p q r t*DD m p q r t := by
  rw [s12,s34]
  --> ⊢ (S4 n fun p q r t => T p q r t * DD m q p t r) = S4 n fun p q r t => T p q r t * DD m p q r t
  refine S2e fun p _ q _ => S2e fun r _ t _ => ?_
  --> p : ℕ;  x✝³ : p < n;  q : ℕ;  x✝² : q < n;  r : ℕ;  x✝¹ : r < n;  t : ℕ;  x✝ : t < n
  --> ⊢ (fun p q r t => T p q r t * DD m q p t r) p q r t = (fun p q r t => T p q r t * DD m p q r t) p q r t
  simp only [DD, Gsw m (so q _) (so p _)]; /-> ⊢ T p q r t * ∑ x, ∑ x_1, m.Γ (so p x_1) (so q x) (so r x_1) (so t x) = T p q r t * ∑ s, ∑ u, m.Γ (so p s) (so q u) (so r s) (so t u) -/ rw [sum_comm]
end X
end
end

-- Module Gi
section
noncomputable section
namespace X
open QM Finset Numerics MeasureTheory
def mo (i j k : ℕ) (x : Space) := x 0^i*x 1^j*x 2^k
def ga (p : ℝ) (x : Space) := Real.exp (-p*‖x‖^2)
def HG (p a b c) (x : Space) := hermiteGauss p ![a,b,c] (0-x)
def he (t x) := qm_gauss_derivative t 1 (-x)
lemma gd0 (p x) : qm_gauss_derivative 0 p x = 1 := by rw [qm_gauss_derivative]; simp
lemma gd1 (t p x) : qm_gauss_derivative (t+1) p x = -2*p*(x*qm_gauss_derivative t p x+t*qm_gauss_derivative (t-1) p x) := by
  rw [qm_gauss_derivative]; cases t <;> simp [gd0]
lemma xhe (t x) : x*he t x = he (t+1) x/2+t*he (t-1) x := by simp only [he,gd1]; ring
lemma gds (s x : ℝ) (t) : qm_gauss_derivative t (s^2) (-x) = s^t*he t (s*x) := by
  unfold he
  --> ⊢ qm_gauss_derivative t (s ^ 2) (-x) = s ^ t * qm_gauss_derivative t 1 (-(s * x))
  induction t using Nat.twoStepInduction with
  --> ⊢ qm_gauss_derivative 0 (s ^ 2) (-x) = s ^ 0 * qm_gauss_derivative 0 1 (-(s * x))
  | zero => simp [gd0]
  --> ⊢ qm_gauss_derivative 1 (s ^ 2) (-x) = s ^ 1 * qm_gauss_derivative 1 1 (-(s * x))
  | one => simp [gd1 0,gd0]; /-> ⊢ 2 * s ^ 2 * x = s * (2 * (s * x)) -/ ring
  --> n : ℕ;  a : qm_gauss_derivative n (s ^ 2) (-x) = s ^ n * qm_gauss_derivative n 1 (-(s * x))
  --> b : qm_gauss_derivative (n + 1) (s ^ 2) (-x) = s ^ (n + 1) * qm_gauss_derivative (n + 1) 1 (-(s * x))
  --> ⊢ qm_gauss_derivative (n + 2) (s ^ 2) (-x) = s ^ (n + 2) * qm_gauss_derivative (n + 2) 1 (-(s * x))
  | more n a b => rw [gd1 (n+1),gd1 (n+1),Nat.add_sub_cancel,a,b]; /-> ⊢ -2 * s ^ 2 * (-x * (s ^ (n + 1) * qm_gauss_derivative (n + 1) 1 (-(s * x))) + ↑(n + 1) * (s ^ n * qm_gauss_derivative n 1 (-(s * x)))) = s ^ (n + 2) * (-2 * 1 * (-(s * x) * qm_gauss_derivative (n + 1) 1 (-(s * x)) + ↑(n + 1) * qm_gauss_derivative n 1 (-(s * x)))) -/ ring
lemma hc0 {i t} (h : i<t) : hc i t = 0 := by rw [hc]; simp [h]
lemma hex (x : ℝ) (i) : ∀ n, i<n → x^i = ∑ t ∈ range n, hc i t*he t x := by
  induction i with
  --> ⊢ ∀ (n : ℕ), 0 < n → x ^ 0 = ∑ t ∈ range n, hc 0 t * he t x
  | zero => intro n h; rw [sum_eq_single_of_mem 0 (mem_range.2 h) (fun b _ h => by rw [hc0 (by omega),zero_mul]),hc]; /-> n : ℕ;  h : 0 < n  ⊢ x ^ 0 = (if 0 < 0 then 0 else if 0 = 0 then 1 else (if 0 = 0 then 0 else hc (0 - 1) (0 - 1) / 2) + (↑0 + 1) * hc (0 - 1) (0 + 1)) * he 0 x -/ simp [he,gd0]
  | succ i ih =>
    --> ih : ∀ (n : ℕ), i < n → x ^ i = ∑ t ∈ range n, hc i t * he t x
    --> ⊢ ∀ (n : ℕ), i + 1 < n → x ^ (i + 1) = ∑ t ∈ range n, hc (i + 1) t * he t x
    rintro (_|n) h; /-> h : i + 1 < 0  ⊢ x ^ (i + 1) = ∑ t ∈ range 0, hc (i + 1) t * he t x -/ omega
    --> n : ℕ;  h : i + 1 < n + 1  ⊢ x ^ (i + 1) = ∑ t ∈ range (n + 1), hc (i + 1) t * he t x
    have e (t) : hc (i+1) t = (if t=0 then 0 else hc i (t-1)/2)+(t+1)*hc i (t+1) := by
      by_cases h : i+1<t
      --> h : i + 1 < t
      · rw [hc0 h,hc0 (by omega),hc0 (by omega)]; /-> ⊢ 0 = (if t = 0 then 0 else 0 / 2) + (↑t + 1) * 0 -/ simp
      --> h : ¬i + 1 < t
      · rw [hc]; /-> ⊢ (if i + 1 < t then 0 else if i + 1 = 0 then 1 else (if t = 0 then 0 else hc (i + 1 - 1) (t - 1) / 2) + (↑t + 1) * hc (i + 1 - 1) (t + 1)) = … -/ simp [h]
    rw [pow_succ',show x*x^i = x*∑ t ∈ range (n+2), hc i t*he t x by rw [← ih]; /-> ⊢ i < n + 2 -/ omega]
    --> ⊢ x * ∑ t ∈ range (n + 2), hc i t * he t x = ∑ t ∈ range (n + 1), hc (i + 1) t * he t x
    simp only [mul_sum,mul_left_comm x,xhe,e,mul_add,add_mul _ _ (he _ _),sum_add_distrib]
    --> ⊢ ∑ x_1 ∈ range (n + 2), hc i x_1 * (he (x_1 + 1) x / 2) + ∑ x_1 ∈ range (n + 2), hc i x_1 * (↑x_1 * he (x_1 - 1) x) = ∑ x_1 ∈ range (n + 1), (if x_1 = 0 then 0 else hc i (x_1 - 1) / 2) * he x_1 x + ∑ x_1 ∈ range (n + 1), (↑x_1 + 1) * hc i (x_1 + 1) * he x_1 x
    congr 1
    --> ⊢ ∑ x_1 ∈ range (n + 2), hc i x_1 * (he (x_1 + 1) x / 2) = ∑ x_1 ∈ range (n + 1), (if x_1 = 0 then 0 else hc i (x_1 - 1) / 2) * he x_1 x
    · rw [sum_range_succ,sum_range_succ,sum_range_succ',hc0 (t:=n) (by omega),hc0 (t:=n+1) (by omega)]
      --> ⊢ ∑ x_1 ∈ range n, hc i x_1 * (he (x_1 + 1) x / 2) + 0 * (he (n + 1) x / 2) + 0 * (he (n + 1 + 1) x / 2) = ∑ k ∈ range n, (if k + 1 = 0 then 0 else hc i (k + 1 - 1) / 2) * he (k + 1) x + (if 0 = 0 then 0 else hc i (0 - 1) / 2) * he 0 x
      simp; /-> ⊢ ∑ x_1 ∈ range n, hc i x_1 * (he (x_1 + 1) x / 2) = ∑ x_1 ∈ range n, hc i x_1 / 2 * he (x_1 + 1) x -/ exact sum_congr rfl fun _ _ => by ring
    --> ⊢ ∑ x_1 ∈ range (n + 2), hc i x_1 * (↑x_1 * he (x_1 - 1) x) = ∑ x_1 ∈ range (n + 1), (↑x_1 + 1) * hc i (x_1 + 1) * he x_1 x
    · rw [sum_range_succ']; simp; /-> ⊢ ∑ x_1 ∈ range (n + 1), hc i (x_1 + 1) * ((↑x_1 + 1) * he x_1 x) = … -/ exact sum_congr rfl fun _ _ => by ring
lemma HGe {p} (h : 0<p) (a b c x) : HG p a b c x = √p^(a+b+c)*(he a (√p*x 0)*he b (√p*x 1)*he c (√p*x 2))*ga p x := by
  have := gds √p; rw [Real.sq_sqrt h.le] at this
  --> this : ∀ (x : ℝ) (t : ℕ), qm_gauss_derivative t p (-x) = √p ^ t * he t (√p * x)
  simp [HG,hermiteGauss,Fin.prod_univ_three,this,ga]; /-> ⊢ √p ^ a * he a (√p * x.ofLp 0) * (√p ^ b * he b (√p * x.ofLp 1)) * (√p ^ c * he c (√p * x.ofLp 2)) = … -/ ring
def TI (n : ℕ) := (range n).sigma fun j => (range (j+1)).sigma fun a => range (j-a+1)
def HT (p) (t : (_:ℕ)×(_:ℕ)×ℕ) := HG p t.2.1 t.2.2 (t.1-t.2.1-t.2.2)
lemma TId {n t} (h : t ∈ TI n) : t.2.1+t.2.2+(t.1-t.2.1-t.2.2) = t.1 := by simp [TI] at h; /-> h : t.fst < n ∧ t.snd.fst ≤ t.fst ∧ t.snd.snd ≤ t.fst - t.snd.fst -/ omega
lemma moe {p i j k n} (h : 0<p) (hn : i+j+k<n) (x) : mo i j k x*ga p x = ∑ t ∈ TI n, hcc i j k t.1 t.2.1 t.2.2/√p^(i+j+k+t.1)*HT p t x := by
  have s := Real.sqrt_pos.2 h
  --> s : 0 < √p
  trans ∑ t ∈ range n ×ˢ range n ×ˢ range n, (hc i t.1*he t.1 (√p*x 0))*((hc j t.2.1*he t.2.1 (√p*x 1))*((hc k t.2.2*he t.2.2 (√p*x 2))*(ga p x/√p^(i+j+k))))
  --> ⊢ mo i j k x * ga p x = ∑ t ∈ range n ×ˢ range n ×ˢ range n, hc i t.1 * he t.1 (√p * x.ofLp 0) * (hc j t.2.1 * he t.2.1 (√p * x.ofLp 1) * (hc k t.2.2 * he t.2.2 (√p * x.ofLp 2) * (ga p x / √p ^ (i + j + k))))
  · simp only [sum_product,← mul_sum,← sum_mul]
    --> ⊢ mo i j k x * ga p x = (∑ i_1 ∈ range n, hc i i_1 * he i_1 (√p * x.ofLp 0)) * ((∑ i ∈ range n, hc j i * he i (√p * x.ofLp 1)) * ((∑ i ∈ range n, hc k i * he i (√p * x.ofLp 2)) * (ga p x / √p ^ (i + j + k))))
    rw [← hex _ i n (by omega),← hex _ j n (by omega),← hex _ k n (by omega),mo]; field_simp; /-> ⊢ x.ofLp 0 ^ i * x.ofLp 1 ^ j * x.ofLp 2 ^ k * ga p x * √p ^ (i + j + k) = ga p x * (√p * x.ofLp 0) ^ i * (√p * x.ofLp 1) ^ j * (√p * x.ofLp 2) ^ k -/ ring
  --> ⊢ ∑ t ∈ range n ×ˢ range n ×ˢ range n, hc i t.1 * he t.1 (√p * x.ofLp 0) * (hc j t.2.1 * he t.2.1 (√p * x.ofLp 1) * (hc k t.2.2 * he t.2.2 (√p * x.ofLp 2) * (ga p x / √p ^ (i + j + k)))) = …
  symm
  --> ⊢ … = ∑ t ∈ range n ×ˢ range n ×ˢ range n, hc i t.1 * he t.1 (√p * x.ofLp 0) * (hc j t.2.1 * he t.2.1 (√p * x.ofLp 1) * (hc k t.2.2 * he t.2.2 (√p * x.ofLp 2) * (ga p x / √p ^ (i + j + k))))
  have e (t) (ht : t ∈ TI n) : hcc i j k t.1 t.2.1 t.2.2/√p^(i+j+k+t.1)*HT p t x = (hc i t.2.1*he t.2.1 (√p*x 0))*((hc j t.2.2*he t.2.2 (√p*x 1))*((hc k (t.1-t.2.1-t.2.2)*he (t.1-t.2.1-t.2.2) (√p*x 2))*(ga p x/√p^(i+j+k)))) := by
    rw [HT,HGe h,TId ht,hcc,pow_add]; /-> ⊢ hc i t.snd.fst * hc j t.snd.snd * … / (√p ^ (i + j + k) * √p ^ t.fst) * (√p ^ t.fst * (he t.snd.fst (√p * x.ofLp 0) * he t.snd.snd (√p * x.ofLp 1) * …) * ga p x) = hc i t.snd.fst * he t.snd.fst (√p * x.ofLp 0) * (hc j t.snd.snd * he t.snd.snd (√p * x.ofLp 1) * (hc k (t.fst - t.snd.fst - t.snd.snd) * he (t.fst - t.snd.fst - t.snd.snd) (√p * x.ofLp 2) * (ga p x / √p ^ (i + j + k)))) -/ field_simp
  refine sum_bij_ne_zero (fun t _ _ => (t.2.1,t.2.2,t.1-t.2.1-t.2.2)) ?_ ?_ ?_ fun t ht _ => e t ht
  --> ⊢ ∀ a ∈ TI n, hcc i j k a.fst a.snd.fst a.snd.snd / √p ^ (i + j + k + a.fst) * HT p a x ≠ 0 → (a.snd.fst, a.snd.snd, a.fst - a.snd.fst - a.snd.snd) ∈ range n ×ˢ range n ×ˢ range n
  · intro t ht _; simp [TI] at ht ⊢; /-> t : (_ : ℕ) × (_ : ℕ) × ℕ;  h₂✝ : hcc i j k t.fst t.snd.fst t.snd.snd / √p ^ (i + j + k + t.fst) * HT p t x ≠ 0;  ht : t.fst < n ∧ t.snd.fst ≤ t.fst ∧ t.snd.snd ≤ t.fst - t.snd.fst  ⊢ t.snd.fst < n ∧ t.snd.snd < n ∧ t.fst - t.snd.fst - t.snd.snd < n -/ omega
  --> ⊢ ∀ a₁ ∈ TI n, hcc i j k a₁.fst a₁.snd.fst a₁.snd.snd / √p ^ (i + j + k + a₁.fst) * HT p a₁ x ≠ 0 → ∀ a₂ ∈ TI n, hcc i j k a₂.fst a₂.snd.fst a₂.snd.snd / √p ^ (i + j + k + a₂.fst) * HT p a₂ x ≠ 0 → (a₁.snd.fst, a₁.snd.snd, a₁.fst - a₁.snd.fst - a₁.snd.snd) = (a₂.snd.fst, a₂.snd.snd, a₂.fst - a₂.snd.fst - a₂.snd.snd) → a₁ = a₂
  · rintro ⟨a,b,c⟩ h _ ⟨d,e,f⟩ g _; simp [TI] at h g ⊢; omega
  --> ⊢ ∀ b ∈ range n ×ˢ range n ×ˢ range n, hc i b.1 * he b.1 (√p * x.ofLp 0) * (hc j b.2.1 * he b.2.1 (√p * x.ofLp 1) * (hc k b.2.2 * he b.2.2 (√p * x.ofLp 2) * (ga p x / √p ^ (i + j + k)))) ≠ 0 → ∃ a, ∃ (_ : a ∈ TI n) (_ : hcc i j k a.fst a.snd.fst a.snd.snd / √p ^ (i + j + k + a.fst) * HT p a x ≠ 0), (a.snd.fst, a.snd.snd, a.fst - a.snd.fst - a.snd.snd) = b
  · rintro ⟨a,b,c⟩ _ z
    --> a b c : ℕ;  a✝ : (a, b, c) ∈ range n ×ˢ range n ×ˢ range n
    --> z : hc i (a, b, c).1 * he (a, b, c).1 (√p * x.ofLp 0) * (hc j (a, b, c).2.1 * he (a, b, c).2.1 (√p * x.ofLp 1) * (hc k (a, b, c).2.2 * he (a, b, c).2.2 (√p * x.ofLp 2) * (ga p x / √p ^ (i + j + k)))) ≠ 0
    --> ⊢ ∃ a_1, ∃ (_ : a_1 ∈ TI n) (_ : hcc i j k a_1.fst a_1.snd.fst a_1.snd.snd / √p ^ (i + j + k + a_1.fst) * HT p a_1 x ≠ 0), (a_1.snd.fst, a_1.snd.snd, a_1.fst - a_1.snd.fst - a_1.snd.snd) = (a, b, c)
    have : a ≤ i := by by_contra! h; /-> h : i < a  ⊢ False -/ simp [hc0 h] at z
    have : b≤j := by by_contra! h; /-> h : j < b  ⊢ False -/ simp [hc0 h] at z
    have : c≤k := by by_contra! h; /-> h : k < c  ⊢ False -/ simp [hc0 h] at z
    have m : ⟨a+b+c,a,b⟩ ∈ TI n := by simp [TI]; /-> ⊢ a + b + c < n ∧ a ≤ a + b + c ∧ b ≤ a + b + c - a -/ omega
    have w : a+b+c-a-b=c := by omega
    exact ⟨_,m,by rw [e _ m]; simpa only [w] using z,by simp only [w]⟩
@[fun_prop] lemma rga {p} (h : 0<p) : Rapid (ga p) := by unfold ga; /-> ⊢ Rapid fun x => Real.exp (-p * ‖x‖ ^ 2) -/ fun_prop (disch := assumption)
lemma rHG {p} (h : 0<p) (a b c) : Rapid (HG p a b c) := by unfold HG; /-> ⊢ Rapid fun x => hermiteGauss p ![a, b, c] (0 - x) -/ fun_prop (disch := assumption)
lemma rmo {p} (h : 0<p) (a b c) : Rapid fun x => mo a b c x*ga p x := by have := rga h; unfold mo; /-> this : Rapid (ga p)  ⊢ Rapid fun x => x.ofLp 0 ^ a * x.ofLp 1 ^ b * x.ofLp 2 ^ c * ga p x -/ fun_prop
lemma wi {K f : Space → ℝ} (h : Weight K) (g : Rapid f) : Integrable fun x => K x*f x := by fun_prop
lemma isum {ι} {K : Space → ℝ} (h : Weight K) (s : Finset ι) (c : ι → ℝ) {f : ι → Space → ℝ} (g : ∀ i, Rapid (f i)) : ∫ x, K x*∑ i ∈ s, c i*f i x = ∑ i ∈ s, c i*∫ x, K x*f i x := by
  simp only [mul_sum,mul_left_comm (K _)]
  --> ⊢ ∫ (x : Space), ∑ x_1 ∈ s, c x_1 * (K x * f x_1 x) = ∑ i ∈ s, c i * ∫ (x : Space), K x * f i x
  rw [integral_finset_sum _ fun i _ => (wi h (g i)).const_mul _]; /-> ⊢ ∑ i ∈ s, ∫ (a : Space), c i * (K a * f i a) = ∑ i ∈ s, c i * ∫ (x : Space), K x * f i x -/ simp only [integral_const_mul]
def zp (d : ℝ) : Space := !₂[0,0,d]
@[simp] lemma zp0 : zp 0 = 0 := by ext i; fin_cases i <;> rfl
lemma nz (x : Space) (d) : ‖x-zp d‖^2 = x 0^2+x 1^2+(x 2-d)^2 := by simp [EuclideanSpace.norm_sq_eq,Fin.sum_univ_three,zp]
lemma HGc {p} (h : 0<p) (a b c d) : ∫ x, 1/‖x-zp d‖*HG p a b c x = 2*Real.pi/p*qm_hermite_coulomb p a b c 0 0 (-d) := by
  unfold HG; rw [hermiteGauss_coulomb h,hermiteCoulomb_eq]; /-> ⊢ 2 * Real.pi / p * qm_hermite_coulomb p (![a, b, c] 0) (![a, b, c] 1) (![a, b, c] 2) ((0 - zp d).ofLp 0) ((0 - zp d).ofLp 1) ((0 - zp d).ofLp 2) = … -/ simp [zp]
def KK (k : ℕ) (x : Space) := if k=0 then 1/‖x‖ else ‖x‖
lemma wK (k) : Weight (KK k) := by unfold KK; split_ifs <;> fun_prop
lemma rr (r : ℝ) : r = 1/r*r^2 := by by_cases h : r=0; simp [h]; field_simp
lemma HG1 (k a b c) : ∫ x, KK k x*HG 1 a b c x = hk k a b c := by
  let F (a b c x) := KK 0 x*HG 1 a b c x
  have v (a b c) : ∫ x, F a b c x = hv a b c := by simpa [F,KK,hv] using HGc one_pos a b c 0
  have I (a b c) : Integrable (F a b c) := wi (wK 0) (rHG one_pos a b c)
  unfold hk; split_ifs with h
  --> h : k = 0  ⊢ ∫ (x : Space), KK k x * HG 1 a b c x = hv a b c
  · subst h; /-> ⊢ ∫ (x : Space), KK 0 x * HG 1 a b c x = hv a b c -/ exact v a b c
  --> h : ¬k = 0
  --> ⊢ … = (hv (a + 2) b c + hv a (b + 2) c + hv a b (c + 2)) / 4 + (↑a + ↑b + ↑c + 3 / 2) * hv a b c + ↑a * ↑(a - 1) * hv (a - 2) b c + ↑b * ↑(b - 1) * hv a (b - 2) c + ↑c * ↑(c - 1) * hv a b (c - 2)
  have y (t x) : x^2*he t x = he (t+2) x/4+(t+1/2)*he t x+t*(t-1:ℕ)*he (t-2) x := by
    have a := xhe t x; have b := xhe (t+1) x; have c := xhe (t-1) x
    --> a : x * he t x = he (t + 1) x / 2 + ↑t * he (t - 1) x
    --> b : x * he (t + 1) x = he (t + 1 + 1) x / 2 + ↑(t + 1) * he (t + 1 - 1) x
    --> c : x * he (t - 1) x = he (t - 1 + 1) x / 2 + ↑(t - 1) * he (t - 1 - 1) x
    rcases t with _|t <;> simp at a b c ⊢
    --> a : x * he 0 x = he 1 x / 2;  b : x * he 1 x = he 2 x / 2 + he 0 x;  c : x * he 0 x = he 1 x / 2
    --> ⊢ x ^ 2 * he 0 x = he 2 x / 4 + 2⁻¹ * he 0 x
    · linear_combination x*a+b/2
    --> a : x * he (t + 1) x = he (t + 1 + 1) x / 2 + (↑t + 1) * he t x
    --> b : x * he (t + 1 + 1) x = he (t + 1 + 1 + 1) x / 2 + (↑t + 1 + 1) * he (t + 1) x
    --> c : x * he t x = he (t + 1) x / 2 + ↑t * he (t - 1) x
    --> ⊢ x ^ 2 * he (t + 1) x = he (t + 1 + 2) x / 4 + (↑t + 1 + 2⁻¹) * he (t + 1) x + (↑t + 1) * ↑t * he (t - 1) x
    · linear_combination x*a+b/2+(t+1)*c
  have e (x) : KK k x*HG 1 a b c x = (F (a+2) b c x+F a (b+2) c x+F a b (c+2) x)/4+(a+b+c+3/2)*F a b c x+a*(a-1:ℕ)*F (a-2) b c x+b*(b-1:ℕ)*F a (b-2) c x+c*(c-1:ℕ)*F a b (c-2) x := by
    have n := nz x 0; simp only [zp0,sub_zero] at n
    --> n : ‖x‖ ^ 2 = x.ofLp 0 ^ 2 + x.ofLp 1 ^ 2 + x.ofLp 2 ^ 2
    have : KK k x = KK 0 x*‖x‖^2 := by simpa [KK,h] using rr ‖x‖
    simp only [F,this,n,HGe one_pos,Real.sqrt_one,one_pow,one_mul]
    linear_combination KK 0 x*ga 1 x*(y a (x 0)*he b (x 1)*he c (x 2)+he a (x 0)*y b (x 1)*he c (x 2)+he a (x 0)*he b (x 1)*y c (x 2))
  clear_value F
  simp only [e]
  --> ⊢ ∫ (x : Space), (F (a + 2) b c x + F a (b + 2) c x + F a b (c + 2) x) / 4 + (↑a + ↑b + ↑c + 3 / 2) * F a b c x + ↑a * ↑(a - 1) * F (a - 2) b c x + ↑b * ↑(b - 1) * F a (b - 2) c x + ↑c * ↑(c - 1) * F a b (c - 2) x = …
  repeat rw [integral_add (by fun_prop) (by fun_prop)]
  --> ⊢ ((((∫ (a_1 : Space), (F (a + 2) b c a_1 + F a (b + 2) c a_1 + F a b (c + 2) a_1) / 4) + ∫ (a_1 : Space), (↑a + ↑b + ↑c + 3 / 2) * F a b c a_1) + ∫ (a_1 : Space), ↑a * ↑(a - 1) * F (a - 2) b c a_1) + ∫ (a_1 : Space), ↑b * ↑(b - 1) * F a (b - 2) c a_1) + ∫ (a_1 : Space), ↑c * ↑(c - 1) * F a b (c - 2) a_1 = …
  rw [integral_div]
  --> ⊢ ((((∫ (a_1 : Space), … + F a b (c + 2) a_1) / 4 + …) + …) + …) + … = …
  repeat rw [integral_add (by fun_prop) (by fun_prop)]
  --> ⊢ ((((((∫ (a_1 : Space), F (a + 2) b c a_1) + ∫ (a_1 : Space), F a (b + 2) c a_1) + ∫ (a_1 : Space), F a b (c + 2) a_1) / 4 + …) + …) + …) + … = …
  simp only [integral_const_mul,v]
lemma HGp {p} (h : 0<p) (k a b c) : ∫ x, KK k x*HG p a b c x = √p^(a+b+c)/√p^(if k=0 then 2 else 4)*hk k a b c := by
  have s := Real.sqrt_pos.2 h
  --> s : 0 < √p
  have := Measure.integral_comp_smul_of_nonneg volume (fun x => KK k x*HG 1 a b c x) √p (hR := s.le)
  --> this : ∫ (x : Space), KK k (√p • x) * HG 1 a b c (√p • x) = (√p ^ Module.finrank ℝ Space)⁻¹ • ∫ (x : Space), KK k x * HG 1 a b c x
  have e (x) : KK k x*HG p a b c x = (√p^(a+b+c)*√p^3/√p^(if k=0 then 2 else 4))*(KK k (√p • x)*HG 1 a b c (√p • x)) := by
    have : ga 1 (√p • x) = ga p x := by simp [ga,norm_smul,mul_pow,h.le]
    simp only [HGe h,HGe one_pos,this,KK,norm_smul,Real.norm_of_nonneg s.le,Real.sqrt_one,one_pow,one_mul,PiLp.smul_apply,smul_eq_mul]
    --> ⊢ (if k = 0 then 1 / ‖x‖ else ‖x‖) * (√p ^ (a + b + c) * (he a (√p * x.ofLp 0) * he b (√p * x.ofLp 1) * he c (√p * x.ofLp 2)) * ga p x) = … * ((if k = 0 then 1 / (√p * ‖x‖) else √p * ‖x‖) * (he a (√p * x.ofLp 0) * he b (√p * x.ofLp 1) * he c (√p * x.ofLp 2) * ga p x))
    split_ifs <;> field_simp
  simp only [e,integral_const_mul,this,HG1,finrank_euclideanSpace_fin,smul_eq_mul]; /-> ⊢ (√p ^ (a + b + c) * √p ^ 3 / √p ^ if k = 0 then 2 else 4) * ((√p ^ 3)⁻¹ * hk k a b c) = … -/ field_simp
def JJ (k) (f g : Space → ℝ) := ∫ x, ∫ y, f x*g y*KK k (x-y)
lemma JH {p q n t u} (h : 0<p) (g : 0<q) (ht : t ∈ TI n) (hu : u ∈ TI n) (k) : JJ k (HT p t) (HT q u) = rk0 k p q t.1 u.1*hk k (t.2.1+u.2.1) (t.2.2+u.2.2) (t.1-t.2.1-t.2.2+(u.1-u.2.1-u.2.2)) := by
  have := HGp (p:=p*q/(p+q)) (by positivity) k
  --> this : ∀ (a b c : ℕ), ∫ (x : Space), KK k x * HG (p * q / (p + q)) a b c x = (√(p * q / (p + q)) ^ (a + b + c) / √(p * q / (p + q)) ^ if k = 0 then 2 else 4) * hk k a b c
  unfold JJ HT; unfold HG at *
  --> this : ∀ (a b c : ℕ), ∫ (x : Space), KK k x * hermiteGauss (p * q / (p + q)) ![a, b, c] (0 - x) = …
  --> ⊢ ∫ (x : Space) (y : Space), hermiteGauss p ![t.snd.fst, t.snd.snd, t.fst - t.snd.fst - t.snd.snd] (0 - x) * hermiteGauss q ![u.snd.fst, u.snd.snd, u.fst - u.snd.fst - u.snd.snd] (0 - y) * KK k (x - y) = …
  rw [hermiteGauss_interaction h g (wK k)]
  --> ⊢ (-1) ^ (… 0 + ![u.snd.fst, u.snd.snd, u.fst - u.snd.fst - u.snd.snd] 1 + ![u.snd.fst, u.snd.snd, u.fst - u.snd.fst - u.snd.snd] 2) * √(Real.pi / (p + q)) ^ 3 * ∫ (x : Space), KK k (x - 0) * hermiteGauss (p * q / (p + q)) (![t.snd.fst, t.snd.snd, t.fst - t.snd.fst - t.snd.snd] + ![u.snd.fst, u.snd.snd, u.fst - u.snd.fst - u.snd.snd]) (0 - x) = …
  simp only [sub_zero,Matrix.cons_add_cons,Matrix.empty_add_empty,this,rk0]
  have a := TId ht; have b := TId hu
  --> a : t.snd.fst + t.snd.snd + (t.fst - t.snd.fst - t.snd.snd) = t.fst
  --> b : u.snd.fst + u.snd.snd + (u.fst - u.snd.fst - u.snd.snd) = u.fst  ⊢ (long)
  rw [show t.2.1+u.2.1+(t.2.2+u.2.2)+(t.1-t.2.1-t.2.2+(u.1-u.2.1-u.2.2)) = t.1+u.1 by omega]
  --> ⊢ … * ((√(p * q / (p + q)) ^ (t.fst + u.fst) / √(p * q / (p + q)) ^ if k = 0 then 2 else 4) * …) = (-1) ^ u.fst * √(Real.pi / (p + q)) ^ 3 * (√(p * q / (p + q)) ^ (t.fst + u.fst) / √(p * q / (p + q)) ^ if k = 0 then 2 else 4) * hk k (t.snd.fst + u.snd.fst) (t.snd.snd + u.snd.snd) (t.fst - t.snd.fst - t.snd.snd + (u.fst - u.snd.fst - u.snd.snd))
  simp only [Matrix.cons_val,b]; /-> ⊢ … * (… * …) = (-1) ^ u.fst * √(Real.pi / (p + q)) ^ 3 * (√(p * q / (p + q)) ^ (t.fst + u.fst) / √(p * q / (p + q)) ^ if k = 0 then 2 else 4) * hk k (t.snd.fst + u.snd.fst) (t.snd.snd + u.snd.snd) (t.fst - t.snd.fst - t.snd.snd + (u.fst - u.snd.fst - u.snd.snd)) -/ ring
end X
end
end

-- Module Bas
def Bas.Facts : Prop :=
  (∀ «e» : ℕ, «e» < (30 : ℕ) → ((0 : ℝ) < (Numerics.«xp» «e»))) ∧
  (∀ «m» : ℕ, «m» < (49 : ℕ) → (((Numerics.«yl» «m») < (7 : ℕ)) ∧ (∀ «t» : ℕ, «t» < (Numerics.«yn» «m») → ((((Numerics.«yi» «m» «t») + (Numerics.«yj» «m» «t»)) + (Numerics.«yk» «m» «t»)) = (Numerics.«yl» … (the rest restates the numerics in Lean)
section
noncomputable section
namespace X
open QM Finset Numerics MeasureTheory
def YY (m) (x : Space) := ∑ t ∈ range (yn m), yc m t*mo (yi m t) (yj m t) (yk m t) x
def ph (a) (x : Space) := YY (am a) x*ga (xp (ax a)) x
def chi (p) (x : Space) := ∑ e ∈ range (sn (os p)), onr p*oc (os p) e*(YY (om p) x*ga (xp e) x)
def PK (s) (x : Space) := ∑ n ∈ range (if s<3 then 3 else 9), kc s n*(‖x-zp (kd s)‖^2)^n
def Kn (s) (x : Space) := if s<6 then PK s x else if s<8 then 1/‖x-zp (nd (s-6))‖ else ‖x-zp (nd (s-8))‖
@[fun_prop] lemma wKn (s) : Weight (Kn s) := by unfold Kn PK; /-> ⊢ Weight fun x => if s < 6 then ∑ n ∈ range (if s < 3 then 3 else 9), kc s n * (‖x - zp (kd s)‖ ^ 2) ^ n else if s < 8 then 1 / ‖x - zp (nd (s - 6))‖ else ‖x - zp (nd (s - 8))‖ -/ split_ifs <;> fun_prop
lemma gaa (p q x) : ga (p+q) x = ga p x*ga q x := by simp only [ga,← Real.exp_add]; ring_nf
lemma gtm (p l x) : gto p 0 l x = mo (l 0) (l 1) (l 2) x*ga p x := by simp [gto,mo,ga,Fin.prod_univ_three]
section
variable {e f : ℕ} (h : 0<xp e+xp f)
include h
lemma m0 (i j k) : ∫ x, 1*(mo i j k x*ga (xp e+xp f) x) = g1 e f i*g1 e f j*g1 e f k := by
  have := gto_overlap (a:=xp e+xp f) (b:=0) (A:=0) (B:=0) (l:=![i,j,k]) (m:=0) (by linarith)
  --> this : ∫ (x : Space), gto (xp e + xp f) 0 ![i, j, k] x * gto 0 0 0 x = ∏ k_1, qm_overlap (xp e + xp f) (WithLp.ofLp 0 k_1) (![i, j, k] k_1) 0 (WithLp.ofLp 0 k_1) (0 k_1)
  have gx (i t) : gex e f i t=qm_expansion i 0 t (1/(2*(xp e+xp f))) 0 0 := by
    induction i generalizing t with
    --> this : ∫ (x : Space), gto (xp e + xp f) 0 ![i, j, k] x * gto 0 0 0 x = ∏ k_1, qm_overlap (xp e + xp f) (WithLp.ofLp 0 k_1) (![i, j, k] k_1) 0 (WithLp.ofLp 0 k_1) (0 k_1)
    --> ⊢ gex e f 0 t = qm_expansion 0 0 t (1 / (2 * (xp e + xp f))) 0 0
    | zero => rw [gex,qm_expansion]; simp
    --> ih : ∀ (t : ℕ), gex e f i t = qm_expansion i 0 t (1 / (2 * (xp e + xp f))) 0 0
    --> ⊢ gex e f (i + 1) t = qm_expansion (i + 1) 0 t (1 / (2 * (xp e + xp f))) 0 0
    | succ i ih => rw [gex,qm_expansion]; simp [ih]
  have gy (i) : g1 e f i=qm_overlap (xp e+xp f) 0 i 0 0 0 := by simp [g1,gx,qm_overlap,qm_product]
  simpa [gtm,mo,ga,gy,Fin.prod_univ_three] using this
lemma mpoe (s i j k) : ∫ x, PK s x*(mo i j k x*ga (xp e+xp f) x) = mpo s e f i j k := by
  have := isum (K:=fun _ => 1) (by fun_prop) ((range (if s<3 then 3 else 9)).sigma fun n => (range (n+1)).sigma fun a => (range (a+1)).sigma fun _ => range (2*(n-a)+1))
    (fun ⟨n,a,b,c⟩ => kc s n*n.choose a*a.choose b*(-kd s)^(2*(n-a)-c)*(2*(n-a)).choose c) (fun t => rmo h (2*t.2.2.1+i) (2*(t.2.1-t.2.2.1)+j) (t.2.2.2+k))
  simp only [m0 h,sum_sigma] at this
  refine Eq.trans ?_ (this.trans ?_)
  --> ⊢ … = ∫ (x : Space), 1 * ∑ x_1 ∈ range (if s < 3 then 3 else 9), ∑ x_2 ∈ range (x_1 + 1), ∑ x_3 ∈ range (x_2 + 1), ∑ x_4 ∈ range (2 * (x_1 - x_2) + 1), kc s x_1 * ↑(x_1.choose x_2) * ↑(x_2.choose x_3) * (-kd s) ^ (2 * (x_1 - x_2) - x_4) * ↑((2 * (x_1 - x_2)).choose x_4) * (mo (2 * x_3 + i) (2 * (x_2 - x_3) + j) (x_4 + k) x * ga (xp e + xp f) x)
  · congr 1; ext x; rw [one_mul,PK,sum_mul]; refine sum_congr rfl fun n _ => ?_
    --> x : Space;  n : ℕ;  x✝ : n ∈ range (if s < 3 then 3 else 9)
    --> ⊢ kc s n * (‖x - zp (kd s)‖ ^ 2) ^ n * (mo i j k x * ga (xp e + xp f) x) = ∑ x_1 ∈ range (n + 1), ∑ x_2 ∈ range (x_1 + 1), ∑ x_3 ∈ range (2 * (n - x_1) + 1), kc s n * ↑(n.choose x_1) * ↑(x_1.choose x_2) * (-kd s) ^ (2 * (n - x_1) - x_3) * ↑((2 * (n - x_1)).choose x_3) * (mo (2 * x_2 + i) (2 * (x_1 - x_2) + j) (x_3 + k) x * ga (xp e + xp f) x)
    rw [nz,add_pow,mul_sum,sum_mul]; refine sum_congr rfl fun a _ => ?_
    --> a : ℕ;  x✝ : a ∈ range (n + 1)
    --> ⊢ kc s n * ((x.ofLp 0 ^ 2 + x.ofLp 1 ^ 2) ^ a * ((x.ofLp 2 - kd s) ^ 2) ^ (n - a) * ↑(n.choose a)) * (mo i j k x * ga (xp e + xp f) x) = ∑ x_1 ∈ range (a + 1), ∑ x_2 ∈ range (2 * (n - a) + 1), kc s n * ↑(n.choose a) * ↑(a.choose x_1) * (-kd s) ^ (2 * (n - a) - x_2) * ↑((2 * (n - a)).choose x_2) * (mo (2 * x_1 + i) (2 * (a - x_1) + j) (x_2 + k) x * ga (xp e + xp f) x)
    rw [add_pow]; simp only [mul_sum,sum_mul]; refine sum_congr rfl fun b _ => ?_
    --> b : ℕ;  x✝ : b ∈ range (a + 1)
    --> ⊢ kc s n * ((x.ofLp 0 ^ 2) ^ b * (x.ofLp 1 ^ 2) ^ (a - b) * ↑(a.choose b) * ((x.ofLp 2 - kd s) ^ 2) ^ (n - a) * ↑(n.choose a)) * (mo i j k x * ga (xp e + xp f) x) = ∑ x_1 ∈ range (2 * (n - a) + 1), kc s n * ↑(n.choose a) * ↑(a.choose b) * (-kd s) ^ (2 * (n - a) - x_1) * ↑((2 * (n - a)).choose x_1) * (mo (2 * b + i) (2 * (a - b) + j) (x_1 + k) x * ga (xp e + xp f) x)
    simp only [← pow_mul]; rw [sub_eq_add_neg,add_pow]; simp only [mul_sum,sum_mul]; refine sum_congr rfl fun c _ => ?_
    --> c : ℕ;  x✝ : c ∈ range (2 * (n - a) + 1)
    --> ⊢ kc s n * (x.ofLp 0 ^ (2 * b) * x.ofLp 1 ^ (2 * (a - b)) * ↑(a.choose b) * (x.ofLp 2 ^ c * (-kd s) ^ (2 * (n - a) - c) * ↑((2 * (n - a)).choose c)) * ↑(n.choose a)) * (mo i j k x * ga (xp e + xp f) x) = … * (-kd s) ^ (2 * (n - a) - c) * ↑((2 * (n - a)).choose c) * (mo (2 * b + i) (2 * (a - b) + j) (c + k) x * ga (xp e + xp f) x)
    unfold mo; /-> ⊢ … * (x.ofLp 0 ^ i * x.ofLp 1 ^ j * x.ofLp 2 ^ k * ga (xp e + xp f) x) = … * (x.ofLp 0 ^ (2 * b + i) * x.ofLp 1 ^ (2 * (a - b) + j) * x.ofLp 2 ^ (c + k) * ga (xp e + xp f) x) -/ ring
  --> ⊢ ∑ x ∈ range (if s < 3 then 3 else 9), ∑ x_1 ∈ range (x + 1), ∑ x_2 ∈ range (x_1 + 1), ∑ x_3 ∈ range (2 * (x - x_1) + 1), kc s x * ↑(x.choose x_1) * ↑(x_1.choose x_2) * (-kd s) ^ (2 * (x - x_1) - x_3) * ↑((2 * (x - x_1)).choose x_3) * (g1 e f (2 * x_2 + i) * g1 e f (2 * (x_1 - x_2) + j) * g1 e f (x_3 + k)) = mpo s e f i j k
  · simp only [mpo,gz,mul_sum]
    --> ⊢ … = ∑ x ∈ range (if s < 3 then 3 else 9), ∑ x_1 ∈ range (x + 1), ∑ b ∈ range (x_1 + 1), ∑ i_1 ∈ range (2 * (x - x_1) + 1), kc s x * ↑(x.choose x_1) * ↑(x_1.choose b) * g1 e f (2 * b + i) * g1 e f (2 * (x_1 - b) + j) * ((-kd s) ^ (2 * (x - x_1) - i_1) * ↑((2 * (x - x_1)).choose i_1) * g1 e f (i_1 + k))
    iterate 4 refine sum_congr rfl fun _ _ => ?_
    --> x✝⁶ : x✝⁷ ∈ range (if s < 3 then 3 else 9);  x✝⁴ : x✝⁵ ∈ range (x✝⁷ + 1);  x✝² : x✝³ ∈ range (x✝⁵ + 1)
    --> x✝ : x✝¹ ∈ range (2 * (x✝⁷ - x✝⁵) + 1)
    --> ⊢ kc s x✝⁷ * ↑(x✝⁷.choose x✝⁵) * ↑(x✝⁵.choose x✝³) * (-kd s) ^ (2 * (x✝⁷ - x✝⁵) - x✝¹) * ↑((2 * (x✝⁷ - x✝⁵)).choose x✝¹) * (g1 e f (2 * x✝³ + i) * g1 e f (2 * (x✝⁵ - x✝³) + j) * g1 e f (x✝¹ + k)) = kc s x✝⁷ * ↑(x✝⁷.choose x✝⁵) * ↑(x✝⁵.choose x✝³) * g1 e f (2 * x✝³ + i) * g1 e f (2 * (x✝⁵ - x✝³) + j) * ((-kd s) ^ (2 * (x✝⁷ - x✝⁵) - x✝¹) * ↑((2 * (x✝⁷ - x✝⁵)).choose x✝¹) * g1 e f (x✝¹ + k))
    ring
lemma mce (s i j k) (g : i+j+k<15) : ∫ x, 1/‖x-zp (nd s)‖*(mo i j k x*ga (xp e+xp f) x) = mc s e f i j k := by
  simp only [moe h (Nat.lt_add_one (i+j+k))]
  --> ⊢ ∫ (x : Space), 1 / ‖x - zp (nd s)‖ * ∑ t ∈ TI (i + j + k + 1), hcc i j k t.fst t.snd.fst t.snd.snd / √(xp e + xp f) ^ (i + j + k + t.fst) * HT (xp e + xp f) t x = mc s e f i j k
  rw [isum (f:=HT _) (by fun_prop) _ _ fun t => rHG h _ _ _,mc,if_pos g]
  --> ⊢ ∑ i_1 ∈ TI (i + j + k + 1), hcc i j k i_1.fst i_1.snd.fst i_1.snd.snd / √(xp e + xp f) ^ (i + j + k + i_1.fst) * ∫ (x : Space), 1 / ‖x - zp (nd s)‖ * HT (xp e + xp f) i_1 x = ∑ n ∈ range (i + j + k + 1), ∑ a ∈ range (n + 1), ∑ b ∈ range (n - a + 1), hcc i j k n a b / spw e f (i + j + k + n) * hq s e f a b (n - a - b)
  simp only [TI,sum_sigma,HT,HGc h]
  --> ⊢ ∑ x ∈ range (i + j + k + 1), ∑ x_1 ∈ range (x + 1), ∑ x_2 ∈ range (x - x_1 + 1), hcc i j k x x_1 x_2 / √(xp e + xp f) ^ (i + j + k + x) * (2 * Real.pi / (xp e + xp f) * qm_hermite_coulomb (xp e + xp f) x_1 x_2 (x - x_1 - x_2) 0 0 (-nd s)) = …
  refine sum_congr rfl fun n hn => sum_congr rfl fun a ha => sum_congr rfl fun b hb => ?_
  --> n : ℕ;  hn : n ∈ range (i + j + k + 1);  a : ℕ;  ha : a ∈ range (n + 1);  b : ℕ
  --> hb : b ∈ range (n - a + 1)
  --> ⊢ hcc i j k n a b / √(xp e + xp f) ^ (i + j + k + n) * (2 * Real.pi / (xp e + xp f) * qm_hermite_coulomb (xp e + xp f) a b (n - a - b) 0 0 (-nd s)) = …
  rw [hq,if_pos (by simp only [mem_range] at *; omega),spw]
lemma mre (s i j k) (g : i+j+k<13) : ∫ x, ‖x-zp (nd s)‖*(mo i j k x*ga (xp e+xp f) x) = mr s e f i j k := by
  have := isum (K:=fun x => 1/‖x-zp (nd s)‖) (by fun_prop) univ ![1,1,1,-2*nd s,nd s^2] fun t => rmo h (![i+2,i,i,i,i] t) (![j,j+2,j,j,j] t) (![k,k,k+2,k+1,k] t)
  --> this : ∫ (x : Space), 1 / ‖x - zp (nd s)‖ * ∑ i_1, ![1, 1, 1, -2 * nd s, nd s ^ 2] i_1 * (mo (![i + 2, i, i, i, i] i_1) (![j, j + 2, j, j, j] i_1) (![k, k, k + 2, k + 1, k] i_1) x * ga (xp e + xp f) x) = ∑ i_1, ![1, 1, 1, -2 * nd s, nd s ^ 2] i_1 * ∫ (x : Space), 1 / ‖x - zp (nd s)‖ * (mo (![i + 2, i, i, i, i] i_1) (![j, j + 2, j, j, j] i_1) (![k, k, k + 2, k + 1, k] i_1) x * ga (xp e + xp f) x)
  simp only [Fin.sum_univ_five,Matrix.cons_val] at this
  simp (disch:=omega) only [mce h] at this
  --> this : ∫ (x : Space), 1 / ‖x - zp (nd s)‖ * (1 * (mo (i + 2) j k x * ga (xp e + xp f) x) + 1 * (mo i (j + 2) k x * ga (xp e + xp f) x) + 1 * (mo i j (k + 2) x * ga (xp e + xp f) x) + -2 * nd s * (mo i j (k + 1) x * ga (xp e + xp f) x) + nd s ^ 2 * (mo i j k x * ga (xp e + xp f) x)) = 1 * mc s e f (i + 2) j k + 1 * mc s e f i (j + 2) k + 1 * mc s e f i j (k + 2) + -2 * nd s * mc s e f i j (k + 1) + nd s ^ 2 * mc s e f i j k
  refine Eq.trans ?_ (this.trans (by unfold mr; /-> ⊢ 1 * mc s e f (i + 2) j k + 1 * mc s e f i (j + 2) k + 1 * mc s e f i j (k + 2) + -2 * nd s * mc s e f i j (k + 1) + nd s ^ 2 * mc s e f i j k = mc s e f (i + 2) j k + mc s e f i (j + 2) k + mc s e f i j (k + 2) - 2 * nd s * mc s e f i j (k + 1) + nd s ^ 2 * mc s e f i j k -/ ring))
  --> ⊢ … = ∫ (x : Space), 1 / ‖x - zp (nd s)‖ * (1 * (mo (i + 2) j k x * ga (xp e + xp f) x) + 1 * (mo i (j + 2) k x * ga (xp e + xp f) x) + 1 * (mo i j (k + 2) x * ga (xp e + xp f) x) + -2 * nd s * (mo i j (k + 1) x * ga (xp e + xp f) x) + nd s ^ 2 * (mo i j k x * ga (xp e + xp f) x))
  congr 1; ext x; conv_lhs => rw [rr ‖_‖,nz]
  --> x : Space
  --> ⊢ 1 / ‖x - zp (nd s)‖ * (x.ofLp 0 ^ 2 + x.ofLp 1 ^ 2 + (x.ofLp 2 - nd s) ^ 2) * (mo i j k x * ga (xp e + xp f) x) = …
  unfold mo; ring
lemma mome (s i j k) (g : i+j+k<13) : ∫ x, Kn s x*(mo i j k x*ga (xp e+xp f) x) = mom s e f i j k := by
  unfold Kn mom; rw [if_pos g]; split_ifs
  --> h✝ : s < 6  ⊢ ∫ (x : Space), PK s x * (mo i j k x * ga (xp e + xp f) x) = mpo s e f i j k
  exacts [mpoe h ..,mce h _ _ _ _ (by omega),mre h _ _ _ _ g]
end
lemma lapsum (s : Finset ℕ) (c : ℕ → ℝ) (f : ℕ → Space → ℝ) (h : ∀ i, ContDiff ℝ 2 (f i)) (x) : lap (fun x => ∑ i ∈ s, c i*f i x) x = ∑ i ∈ s, c i*lap (f i) x := by
  have k (f : ℕ → Space → ℝ) (h : ∀ i, Differentiable ℝ (f i)) (v) : pd v (fun x => ∑ i ∈ s, c i*f i x) = fun x => ∑ i ∈ s, c i*pd v (f i) x := by
    ext x; unfold pd; rw [(HasFDerivAt.fun_sum fun i _ => (h i x).hasFDerivAt.const_mul (c i)).fderiv]; /-> ⊢ (∑ i ∈ s, c i • fderiv ℝ (f i) x) v = ∑ i ∈ s, c i * (fderiv ℝ (f i) x) v -/ simp
  simp only [lap,mul_sum]; rw [sum_comm]; refine sum_congr rfl fun j _ => ?_
  --> j : Fin 3;  x✝ : j ∈ univ
  --> ⊢ pd (unit j) (pd (unit j) fun x => ∑ i ∈ s, c i * f i x) x = ∑ x_1 ∈ s, c x_1 * pd (unit j) (pd (unit j) (f x_1)) x
  rw [k f fun i => (h i).differentiable (by simp),k]
  --> ⊢ ∀ (i : ℕ), Differentiable ℝ (pd (unit j) (f i))
  intro i; /-> i : ℕ -/ exact (((h i).fderiv_right (m:=1) (by norm_num)).clm_apply contDiff_const).differentiable (by simp)
@[fun_prop] lemma cga (p) : ContDiff ℝ 2 (ga p) := (contDiff_const.mul (contDiff_norm_sq ℝ)).exp
@[fun_prop] lemma cmo (i j k) : ContDiff ℝ 2 (mo i j k) := by unfold mo; /-> ⊢ ContDiff ℝ 2 fun x => x.ofLp 0 ^ i * x.ofLp 1 ^ j * x.ofLp 2 ^ k -/ fun_prop
@[fun_prop] lemma cph (a) : ContDiff ℝ 2 (ph a) := by unfold ph YY; /-> ⊢ ContDiff ℝ 2 fun x => (∑ t ∈ range (yn (am a)), yc (am a) t * mo (yi (am a) t) (yj (am a) t) (yk (am a) t) x) * ga (xp (ax a)) x -/ fun_prop
lemma lapmo (p i j k x) (h : i+j+k<7) : lap (fun x => mo i j k x*ga p x) x = (∑ t ∈ range 7 ×ˢ range 7 ×ˢ range 7, lp3 i j k t.1 t.2.1 t.2.2*(mo t.1 t.2.1 t.2.2 x*ga p x))+(4*p^2*‖x‖^2-2*p*(2*(i+j+k:ℕ)+3))*(mo i j k x*ga p x) := by
  have e : (fun x => mo i j k x*ga p x) = gto p 0 ![i,j,k] := by ext; /-> ⊢ mo i j k x✝ * ga p x✝ = gto p 0 ![i, j, k] x✝ -/ simp [gtm]
  have d (i j k) (a : i<7) (b : j<7) (c : k<7) : ∑ t ∈ range 7 ×ˢ range 7 ×ˢ range 7, d3 i j k t.1 t.2.1 t.2.2*(mo t.1 t.2.1 t.2.2 x*ga p x) = mo i j k x*ga p x := by simp [sum_product,d3,a,b,c]
  rw [e,lap_gto]; simp (disch:=omega) only [lp3,add_mul _ _ (mo _ _ _ _*_),mul_assoc (ff _),sum_add_distrib,← mul_sum,d]
  --> ⊢ ∑ x_1, (↑(![i, j, k] x_1) * (↑(![i, j, k] x_1) - 1) * gto p 0 (Function.update ![i, j, k] x_1 (![i, j, k] x_1 - 2)) x - 2 * p * (2 * ↑(![i, j, k] x_1) + 1) * gto p 0 ![i, j, k] x) + 4 * p ^ 2 * ∑ i_1, gto p 0 (Function.update ![i, j, k] i_1 (![i, j, k] i_1 + 2)) x = ff i * (mo (i - 2) j k x * ga p x) + ff j * (mo i (j - 2) k x * ga p x) + ff k * (mo i j (k - 2) x * ga p x) + …
  have := nz x 0; simp only [zp0,sub_zero] at this
  --> this : ‖x‖ ^ 2 = x.ofLp 0 ^ 2 + x.ofLp 1 ^ 2 + x.ofLp 2 ^ 2
  simp [Fin.sum_univ_three,gtm,mo,ff,this]; ring
variable (F : Bas.Facts)
include F
lemma tph {a} (h : a<780) : Trial (ph a) := by
  have := F.1 _ (F.2.2.1 a h).2
  --> this : 0 < xp (ax a)
  have : Trial (ga (xp (ax a))) := by unfold ga; /-> ⊢ Trial fun x => Real.exp (-xp (ax a) * ‖x‖ ^ 2) -/ fun_prop (disch:=assumption)
  unfold ph YY mo; /-> ⊢ Trial fun x => (∑ t ∈ range (yn (am a)), yc (am a) t * (x.ofLp 0 ^ yi (am a) t * x.ofLp 1 ^ yj (am a) t * x.ofLp 2 ^ yk (am a) t)) * ga (xp (ax a)) x -/ fun_prop
lemma MMe {a b} (ha : a<780) (hb : b<780) (s) : ∫ x, Kn s x*(ph a x*ph b x) = MM s a b := by
  have A := F.2.2.1 a ha; have B := F.2.2.1 b hb
  --> A : am a < 49 ∧ ax a < 30;  B : am b < 49 ∧ ax b < 30
  have h := add_pos (F.1 _ A.2) (F.1 _ B.2)
  --> h : 0 < xp (ax a) + xp (ax b)
  have := isum (wKn s) (range (yn (am a)) ×ˢ range (yn (am b))) (fun t => yc (am a) t.1*yc (am b) t.2) fun t => rmo h (yi (am a) t.1+yi (am b) t.2) (yj (am a) t.1+yj (am b) t.2) (yk (am a) t.1+yk (am b) t.2)
  simp only [sum_product] at this
  refine Eq.trans ?_ (this.trans ?_)
  --> ⊢ … = ∫ (x : Space), Kn s x * ∑ x_1 ∈ range (yn (am a)), ∑ x_2 ∈ range (yn (am b)), yc (am a) x_1 * yc (am b) x_2 * (mo (yi (am a) x_1 + yi (am b) x_2) (yj (am a) x_1 + yj (am b) x_2) (yk (am a) x_1 + yk (am b) x_2) x * ga (xp (ax a) + xp (ax b)) x)
  · congr 1; ext x; congr 1; simp only [ph,YY,sum_mul]; simp only [mul_sum]
    --> x : Space
    --> ⊢ ∑ x_1 ∈ range (yn (am a)), ∑ i ∈ range (yn (am b)), yc (am a) x_1 * mo (yi (am a) x_1) (yj (am a) x_1) (yk (am a) x_1) x * ga (xp (ax a)) x * (yc (am b) i * mo (yi (am b) i) (yj (am b) i) (yk (am b) i) x * ga (xp (ax b)) x) = …
    iterate 2 refine sum_congr rfl fun _ _ => ?_
    --> x✝² : x✝³ ∈ range (yn (am a));  x✝ : x✝¹ ∈ range (yn (am b))
    --> ⊢ yc (am a) x✝³ * mo (yi (am a) x✝³) (yj (am a) x✝³) (yk (am a) x✝³) x * ga (xp (ax a)) x * (yc (am b) x✝¹ * mo (yi (am b) x✝¹) (yj (am b) x✝¹) (yk (am b) x✝¹) x * ga (xp (ax b)) x) = yc (am a) x✝³ * yc (am b) x✝¹ * (mo (yi (am a) x✝³ + yi (am b) x✝¹) (yj (am a) x✝³ + yj (am b) x✝¹) (yk (am a) x✝³ + yk (am b) x✝¹) x * ga (xp (ax a) + xp (ax b)) x)
    simp only [gaa,mo]; ring
  --> ⊢ ∑ x ∈ range (yn (am a)), ∑ x_1 ∈ range (yn (am b)), yc (am a) x * yc (am b) x_1 * ∫ (x_2 : Space), Kn s x_2 * (mo (yi (am a) x + yi (am b) x_1) (yj (am a) x + yj (am b) x_1) (yk (am a) x + yk (am b) x_1) x_2 * ga (xp (ax a) + xp (ax b)) x_2) = MM s a b
  · refine sum_congr rfl fun t ht => sum_congr rfl fun u hu => ?_
    --> t : ℕ;  ht : t ∈ range (yn (am a));  u : ℕ;  hu : u ∈ range (yn (am b))
    --> ⊢ yc (am a) t * yc (am b) u * ∫ (x : Space), Kn s x * (mo (yi (am a) t + yi (am b) u) (yj (am a) t + yj (am b) u) (yk (am a) t + yk (am b) u) x * ga (xp (ax a) + xp (ax b)) x) = yc (am a) t * yc (am b) u * mom s (ax a) (ax b) (yi (am a) t + yi (am b) u) (yj (am a) t + yj (am b) u) (yk (am a) t + yk (am b) u)
    obtain ⟨_,c⟩ := F.2.1 _ A.1; obtain ⟨_,d⟩ := F.2.1 _ B.1
    --> left✝¹ : yl (am a) < 7;  c : ∀ t < yn (am a), yi (am a) t + yj (am a) t + yk (am a) t = yl (am a)
    --> left✝ : yl (am b) < 7;  d : ∀ t < yn (am b), yi (am b) t + yj (am b) t + yk (am b) t = yl (am b)
    have := c t (mem_range.1 ht); have := d u (mem_range.1 hu)
    --> this✝ : yi (am a) t + yj (am a) t + yk (am a) t = yl (am a)
    --> this : yi (am b) u + yj (am b) u + yk (am b) u = yl (am b)
    rw [mome h]; /-> ⊢ yi (am a) t + yi (am b) u + (yj (am a) t + yj (am b) u) + (yk (am a) t + yk (am b) u) < 13 -/ omega
lemma lapph {a} (h : a<780) (x) : lap (ph a) x = (4*xp (ax a)^2*‖x‖^2-2*xp (ax a)*(2*yl (am a)+3))*ph a x := by
  have A := (F.2.2.1 a h).1; obtain ⟨b,c⟩ := F.2.1 _ A
  --> A : am a < 49;  b : yl (am a) < 7
  --> c : ∀ t < yn (am a), yi (am a) t + yj (am a) t + yk (am a) t = yl (am a)
  unfold ph YY; simp only [sum_mul,mul_assoc (yc _ _)]
  --> ⊢ lap (fun x => ∑ x_1 ∈ range (yn (am a)), yc (am a) x_1 * (mo (yi (am a) x_1) (yj (am a) x_1) (yk (am a) x_1) x * ga (xp (ax a)) x)) x = … * ∑ x_1 ∈ range (yn (am a)), yc (am a) x_1 * (mo (yi (am a) x_1) (yj (am a) x_1) (yk (am a) x_1) x * ga (xp (ax a)) x)
  rw [lapsum _ _ _ (by fun_prop),sum_congr rfl fun t ht => by rw [lapmo _ _ _ _ _ ((c t (mem_range.1 ht)).trans_lt b),c t (mem_range.1 ht),mul_add,mul_sum]]
  --> ⊢ ∑ t ∈ range (yn (am a)), (∑ i ∈ range 7 ×ˢ range 7 ×ˢ range 7, yc (am a) t * (lp3 (yi (am a) t) (yj (am a) t) (yk (am a) t) i.1 i.2.1 i.2.2 * (mo i.1 i.2.1 i.2.2 x * ga (xp (ax a)) x)) + yc (am a) t * (… * (mo (yi (am a) t) (yj (am a) t) (yk (am a) t) x * ga (xp (ax a)) x))) = (4 * xp (ax a) ^ 2 * ‖x‖ ^ 2 - 2 * xp (ax a) * (2 * ↑(yl (am a)) + 3)) * …
  rw [sum_add_distrib,sum_comm,sum_eq_zero,zero_add,mul_sum]
  --> ⊢ ∑ x_1 ∈ range (yn (am a)), yc (am a) x_1 * (… * …) = ∑ i ∈ range (yn (am a)), (4 * xp (ax a) ^ 2 * ‖x‖ ^ 2 - 2 * xp (ax a) * (2 * ↑(yl (am a)) + 3)) * (yc (am a) i * (mo (yi (am a) i) (yj (am a) i) (yk (am a) i) x * ga (xp (ax a)) x))
  · exact sum_congr rfl fun _ _ => by ring
  --> ⊢ ∀ x_1 ∈ range 7 ×ˢ range 7 ×ˢ range 7, ∑ x_2 ∈ range (yn (am a)), yc (am a) x_2 * (lp3 (yi (am a) x_2) (yj (am a) x_2) (yk (am a) x_2) x_1.1 x_1.2.1 x_1.2.2 * (mo x_1.1 x_1.2.1 x_1.2.2 x * ga (xp (ax a)) x)) = 0
  intro t ht; simp only [mem_product,mem_range] at ht
  --> t : ℕ × ℕ × ℕ;  ht : t.1 < 7 ∧ t.2.1 < 7 ∧ t.2.2 < 7
  --> ⊢ ∑ x_1 ∈ range (yn (am a)), yc (am a) x_1 * (lp3 (yi (am a) x_1) (yj (am a) x_1) (yk (am a) x_1) t.1 t.2.1 t.2.2 * (mo t.1 t.2.1 t.2.2 x * ga (xp (ax a)) x)) = 0
  simp only [← mul_assoc,← sum_mul,F.2.2.2.1 _ A _ ht.1 _ ht.2.1 _ ht.2.2,zero_mul]
lemma chie {p} (h : p<80) (x) : chi p x = ∑ a ∈ range 780, cx p a*ph a x := by
  simp only [cx,sum_mul]; rw [sum_comm]; refine sum_congr rfl fun e he => ?_
  --> e : ℕ;  he : e ∈ range (sn (os p))
  --> ⊢ onr p * oc (os p) e * (YY (om p) x * ga (xp e) x) = ∑ x_1 ∈ range 780, (if oa p e = x_1 then onr p * oc (os p) e else 0) * ph x_1 x
  obtain ⟨a,b,c⟩ := F.2.2.2.2.1 p h e (mem_range.1 he)
  --> a : oa p e < 780;  b : am (oa p e) = om p;  c : ax (oa p e) = e
  simp [a,ph,b,c]
lemma tchi {p} (h : p<80) : Trial (chi p) := by
  rw [funext (chie F h)]; apply Trial.sum; intro a ha; have := tph F (mem_range.1 ha); /-> a : ℕ;  ha : a ∈ range 780;  this : Trial (ph a)  ⊢ Trial fun x => cx p a * ph a x -/ fun_prop
end X
end
end

-- Module One
def One.Facts : Prop :=
  (∀ «k» : ℕ, «k» < (3 : ℕ) → (((0 : ℝ) < (Numerics.«lam» «k»)) ∧ (((0 : ℝ) < (Numerics.«gam» «k»)) ∧ (Numerics.psd (220 : ℕ) fun «c» «d» : ℕ => ((Numerics.«XR» «k» «c» «d») - (Numerics.«XQ» «k» «c» «d»)))))) ∧
  True
section
noncomputable section
namespace X
open QM Finset Numerics MeasureTheory
lemma S2s' (s t u : Finset ℕ) (f : ℕ → ℕ → ℕ → ℝ) : ∑ a ∈ s, ∑ b ∈ t, ∑ c ∈ u, f a b c = ∑ b ∈ t, ∑ c ∈ u, ∑ a ∈ s, f a b c := sum_comm.trans (sum_congr rfl fun _ _ => sum_comm)
def lc (c : ℕ → ℝ) (x : Space) := ∑ a ∈ range 780, c a*ph a x
def fw (k) (w : ℕ → ℝ) (j) := lc fun a => ∑ c ∈ range 220, w c*XF k j c a
def sw (k) (x : Space) := 1/Kn (k+3) x
def vv (x : Space) := -10/‖x‖-1/‖x-zp 1.4‖
lemma bil {K : Space → ℝ} (h : Weight K) (n) (c d : ℕ → ℝ) (f : ℕ → Space → ℝ) (t : ∀ a<n, Trial (f a)) : ∫ x, K x*((∑ a ∈ range n, c a*f a x)*∑ a ∈ range n, d a*f a x) = ∑ a ∈ range n, ∑ b ∈ range n, c a*(∫ x, K x*(f a x*f b x))*d b := by
  simpa using (isForm_potential h).expand t c d
lemma hyd {Z} (hZ : 0<Z) (c n) {u f g : Space → ℝ} (hu : Trial u) (hf : Trial f) (hg : Rapid g) (s : ContDiff ℝ 2 f) (l : ∀ x, -lap f x/2 = g x)
    (o : ∀ q ∈ hydrogenShells n, ∫ x, hydrogenState Z q (x-c)*(u x-f x) = 0) :
    0 ≤ ∫ x, (gradSq u x/2+g x*(f x-2*u x)+(-Z/‖x-c‖-bohrLevel Z n)*(u x-f x)^2) := by
  have t : Trial fun x => u x-f x := by fun_prop
  have a := t.le_form₁ (by fun_prop) (fun q hq => by have := trial_hydrogenState hZ hq; fun_prop) fun g hg => hydrogen_shells hZ c n hg
  --> a : (bohrLevel Z n * ∫ (x : Space), (u x - f x) ^ 2) - ∑ a ∈ hydrogenShells n, (bohrLevel Z n - bohrLevel Z (a.2.2 + a.1)) * (∫ (x : Space), hydrogenState Z a (x - c) * (u x - f x)) ^ 2 ≤ form₁ (fun x => -Z / ‖x - c‖) (fun x => u x - f x) fun x => u x - f x
  rw [sum_eq_zero fun q hq => by rw [o q hq]; simp,sub_zero,form₁_self (by fun_prop) t] at a
  --> a : bohrLevel Z n * ∫ (x : Space), (u x - f x) ^ 2 ≤ (∫ (x : Space), gradSq (fun x => u x - f x) x) / 2 + ∫ (x : Space), -Z / ‖x - c‖ * (u x - f x) ^ 2
  have b := green₁ (v:=fun _ => 0) (g:=fun x => f x-2*u x) (h:=g) [] (by fun_prop) hf (by fun_prop) (by fun_prop) (fun x _ => s.contDiffAt) (by simpa using l)
  --> b : (form₁ (fun x => 0) f fun x => f x - 2 * u x) = ∫ (x : Space), g x * (f x - 2 * u x)
  have e : ∫ x, gradSq (fun x => u x-f x) x/2 = (∫ x, gradSq u x/2)+form₁ (fun _ => 0) f fun x => f x-2*u x := by
    rw [form₁,← integral_add (by fun_prop) (by fun_prop)]
    --> ⊢ … = ∫ (a : Space), gradSq u a / 2 + (∑ k, pd (unit k) f a * pd (unit k) (fun x => f x - 2 * u x) a / 2 + 0 * (f a * (f a - 2 * u a)))
    apply integral_congr_ae; filter_upwards [hu.ae_differentiableAt,hf.ae_differentiableAt] with x p q
    --> x : Space;  p : DifferentiableAt ℝ u x;  q : DifferentiableAt ℝ f x
    --> ⊢ gradSq (fun x => u x - f x) x / 2 = gradSq u x / 2 + (∑ k, pd (unit k) f x * pd (unit k) (fun x => f x - 2 * u x) x / 2 + 0 * (f x * (f x - 2 * u x)))
    simp [gradSq,pd,fderiv_fun_sub p q,fderiv_fun_sub q (p.const_mul 2),fderiv_const_mul p,Fin.sum_univ_three]; ring
  --> e : ∫ (x : Space), gradSq (fun x => u x - f x) x / 2 = (∫ (x : Space), gradSq u x / 2) + form₁ (fun x => 0) f fun x => f x - 2 * u x
  simp only [sub_mul]
  --> ⊢ 0 ≤ ∫ (x : Space), … + (-Z / ‖x - c‖ * (u x - f x) ^ 2 - bohrLevel Z n * (u x - f x) ^ 2)
  rw [integral_add,integral_add,integral_sub,integral_const_mul]
  --> ⊢ 0 ≤ ((∫ (a : Space), gradSq u a / 2) + ∫ (a : Space), g a * (f a - 2 * u a)) + ((∫ (a : Space), -Z / ‖a - c‖ * (u a - f a) ^ 2) - bohrLevel Z n * ∫ (a : Space), (u a - f a) ^ 2)
  · rw [integral_div] at e; /-> e : (∫ (a : Space), gradSq (fun x => u x - f x) a) / 2 = … -/ linarith
  --> ⊢ Integrable (fun a => -Z / ‖a - c‖ * (u a - f a) ^ 2) volume
  all_goals fun_prop
variable (F : Bas.Facts)
include F
lemma tfw (k w j) : Trial (fw k w j) := by
  unfold fw lc; apply Trial.sum; intro a ha; have := tph F (mem_range.1 ha); /-> a : ℕ;  ha : a ∈ range 780;  this : Trial (ph a)  ⊢ Trial fun x => (fun a => ∑ c ∈ range 220, w c * XF k j c a) a * ph a x -/ fun_prop
lemma XGe (k w t) : ∫ x, Kn (tK k t) x*(fw k w (tI k t) x*fw k w (tJ k t) x) = quad 220 (XG k t) w := by
  unfold fw lc; rw [bil (wKn _) _ _ _ _ fun _ => tph F]
  --> ⊢ ∑ a ∈ range 780, ∑ b ∈ range 780, ((∑ c ∈ range 220, w c * XF k (tI k t) c a) * ∫ (x : Space), Kn (tK k t) x * (ph a x * ph b x)) * ∑ c ∈ range 220, w c * XF k (tJ k t) c b = quad 220 (XG k t) w
  rw [sum_congr rfl fun a ha => sum_congr rfl fun b hb => by rw [MMe F (mem_range.1 ha) (mem_range.1 hb),sum_mul,sum_mul_sum]]
  --> ⊢ ∑ a ∈ range 780, ∑ b ∈ range 780, ∑ i ∈ range 220, ∑ j ∈ range 220, w i * XF k (tI k t) i a * MM (tK k t) a b * (w j * XF k (tJ k t) j b) = quad 220 (XG k t) w
  simp only [quad,XG,XM,mul_sum,sum_mul]
  --> ⊢ … = ∑ x ∈ range 220, ∑ x_1 ∈ range 220, ∑ x_2 ∈ range 780, ∑ i ∈ range 780, w x * (XF k (tI k t) x x_2 * (MM (tK k t) x_2 i * XF k (tJ k t) x_1 i)) * w x_1
  refine (S2s _ _ _).trans (sum_congr rfl fun c _ => (S2s _ _ _).trans (sum_congr rfl fun d _ => S2e fun _ _ _ _ => by ring))
lemma lapfw (k w j x) (h : j<2) : -lap (fw k w j) x/2 = fw k w (j+5) x+‖x‖^2*fw k w (j+7) x := by
  unfold fw lc; rw [lapsum _ _ _ cph,mul_sum,← sum_add_distrib,← sum_neg_distrib,sum_div]
  --> ⊢ ∑ i ∈ range 780, -((∑ c ∈ range 220, w c * XF k j c i) * lap (ph i) x) / 2 = ∑ x_1 ∈ range 780, ((fun a => ∑ c ∈ range 220, w c * XF k (j + 5) c a) x_1 * ph x_1 x + ‖x‖ ^ 2 * ((fun a => ∑ c ∈ range 220, w c * XF k (j + 7) c a) x_1 * ph x_1 x))
  refine sum_congr rfl fun a ha => ?_
  --> a : ℕ;  ha : a ∈ range 780
  --> ⊢ -((∑ c ∈ range 220, w c * XF k j c a) * lap (ph a) x) / 2 = … a * ph a x + ‖x‖ ^ 2 * (… a * ph a x)
  rw [lapph F (mem_range.1 ha)]
  --> ⊢ -((∑ c ∈ range 220, w c * XF k j c a) * ((4 * xp (ax a) ^ 2 * ‖x‖ ^ 2 - 2 * xp (ax a) * (2 * ↑(yl (am a)) + 3)) * ph a x)) / 2 = …
  interval_cases j <;> simp [XF,mul_left_comm (w _),← mul_sum] <;> unfold ta tb <;> ring
lemma f9 (k w x) : fw k w 9 x = 0.5625*fw k w 5 x+0.4375*fw k w 6 x+cA*fw k w 0 x+cB*fw k w 1 x-10.25*fw k w 2 x-1.0625*fw k w 3 x+lam k*fw k w 4 x-∑ p ∈ range 80, (∑ c ∈ range 220, dz k p c*w c)*chi p x := by
  have : ∑ p ∈ range 80, (∑ c ∈ range 220, dz k p c*w c)*chi p x = ∑ a ∈ range 780, ∑ c ∈ range 220, (∑ p ∈ range 80, dz k p c*cx p a)*w c*ph a x := by
    rw [sum_congr rfl fun p hp => by rw [chie F (mem_range.1 hp),mul_sum]]
    --> ⊢ ∑ p ∈ range 80, ∑ i ∈ range 780, (∑ c ∈ range 220, dz k p c * w c) * (cx p i * ph i x) = …
    simp only [sum_mul]; /-> ⊢ ∑ x_1 ∈ range 80, ∑ x_2 ∈ range 780, ∑ i ∈ range 220, dz k x_1 i * w i * (cx x_1 x_2 * ph x_2 x) = ∑ x_1 ∈ range 780, ∑ x_2 ∈ range 220, ∑ i ∈ range 80, dz k i x_2 * cx i x_1 * w x_2 * ph x_1 x -/ exact (S2s' _ _ _ _).trans (sum_congr rfl fun _ _ => sum_congr rfl fun _ _ => sum_congr rfl fun _ _ => by ring)
  rw [this]; simp only [fw,lc,sum_mul (range 220),mul_sum,← sum_add_distrib,← sum_sub_distrib]
  refine sum_congr rfl fun _ _ => sum_congr rfl fun _ _ => ?_
  --> x✝² : x✝³ ∈ range 780;  x✝ : x✝¹ ∈ range 220
  --> ⊢ w x✝¹ * XF k 9 x✝¹ x✝³ * ph x✝³ x = 0.5625 * (w x✝¹ * XF k 5 x✝¹ x✝³ * ph x✝³ x) + 0.4375 * (w x✝¹ * XF k 6 x✝¹ x✝³ * ph x✝³ x) + cA * (w x✝¹ * XF k 0 x✝¹ x✝³ * ph x✝³ x) + cB * (w x✝¹ * XF k 1 x✝¹ x✝³ * ph x✝³ x) - 10.25 * (w x✝¹ * XF k 2 x✝¹ x✝³ * ph x✝³ x) - 1.0625 * (w x✝¹ * XF k 3 x✝¹ x✝³ * ph x✝³ x) + lam k * (w x✝¹ * XF k 4 x✝¹ x✝³ * ph x✝³ x) - (∑ p ∈ range 80, dz k p x✝¹ * cx p x✝³) * w x✝¹ * ph x✝³ x
  simp [XF,xt]; ring
omit F in
lemma f10 (k w x) : fw k w 10 x = 0.5625*fw k w 7 x+0.4375*fw k w 8 x := by
  simp only [fw,lc,sum_mul,mul_sum,← sum_add_distrib]
  --> ⊢ ∑ x_1 ∈ range 780, ∑ i ∈ range 220, w i * XF k 10 i x_1 * ph x_1 x = ∑ x_1 ∈ range 780, ∑ x_2 ∈ range 220, (0.5625 * (w x_2 * XF k 7 x_2 x_1 * ph x_1 x) + 0.4375 * (w x_2 * XF k 8 x_2 x_1 * ph x_1 x))
  refine sum_congr rfl fun _ _ => sum_congr rfl fun _ _ => ?_
  --> x✝² : x✝³ ∈ range 780;  x✝ : x✝¹ ∈ range 220
  --> ⊢ w x✝¹ * XF k 10 x✝¹ x✝³ * ph x✝³ x = 0.5625 * (w x✝¹ * XF k 7 x✝¹ x✝³ * ph x✝³ x) + 0.4375 * (w x✝¹ * XF k 8 x✝¹ x✝³ * ph x✝³ x)
  simp [XF,xt]; /-> ⊢ w x✝¹ * (tb x✝³ * (0.5625 * xx k 0 x✝¹ x✝³ + 0.4375 * xx k 1 x✝¹ x✝³)) * ph x✝³ x = 0.5625 * (w x✝¹ * (tb x✝³ * xx k 0 x✝¹ x✝³) * ph x✝³ x) + 0.4375 * (w x✝¹ * (tb x✝³ * xx k 1 x✝¹ x✝³) * ph x✝³ x) -/ ring
variable (G : One.Facts) {k : ℕ} (k3 : k<3) (P : ∀ x, 0<Kn (k+3) x) (W : Weight (sw k))
include G k3 P W
set_option maxHeartbeats 2000000 in
lemma key {u} (hu : Trial u) (w : ℕ → ℝ) (z : ∀ p, w (140+p) = ∫ x, chi p x*u x)
    (o : ∀ q ∈ hydrogenShells 7, ∫ x, hydrogenState (164/9) q x*(u x-fw k w 0 x) = 0) :
    0.000001*∑ c ∈ range 140, w c^2+quad 80 (AA k) (fun p => w (140+p)) ≤ ∫ x, (gradSq u x/2+(vv x+lam k*sw k x)*u x^2+(cA+cB+gam k)*u x^2) := by
  obtain ⟨l,g,ps⟩ := G.1 k k3
  --> l : 0 < lam k;  g : 0 < gam k;  ps : psd 220 fun c d => XR k c d - XQ k c d
  have T := tfw F k w
  --> T : ∀ (j : ℕ), Trial (fw k w j)
  have a := hyd (Z:=164/9) (by norm_num) 0 7 hu (T 0) (by fun_prop) (by unfold fw lc; fun_prop) (fun x => lapfw F k w 0 x (by simp)) (by simpa using o)
  --> a : 0 ≤ ∫ (x : Space), gradSq u x / 2 + (fw k w (0 + 5) x + ‖x‖ ^ 2 * fw k w (0 + 7) x) * (fw k w 0 x - 2 * u x) + (-(164 / 9) / ‖x - 0‖ - bohrLevel (164 / 9) 7) * (u x - fw k w 0 x) ^ 2
  have b := hyd (Z:=17/7) (by norm_num) (zp 1.4) 0 hu (T 1) (by fun_prop) (by unfold fw lc; fun_prop) (fun x => lapfw F k w 1 x (by simp)) (by simp [hydrogenShells])
  --> b : 0 ≤ ∫ (x : Space), gradSq u x / 2 + (fw k w (1 + 5) x + ‖x‖ ^ 2 * fw k w (1 + 7) x) * (fw k w 1 x - 2 * u x) + (-(17 / 7) / ‖x - zp 1.4‖ - bohrLevel (17 / 7) 0) * (u x - fw k w 1 x) ^ 2
  have c : ∫ x, ∑ t ∈ range 16, tC k t*(Kn (tK k t) x*(fw k w (tI k t) x*fw k w (tJ k t) x)) = quad 220 (XQ k) w := by
    rw [integral_finset_sum _ fun _ _ => by fun_prop]; simp only [integral_const_mul,XGe F]
    --> ⊢ ∑ x ∈ range 16, tC k x * quad 220 (XG k x) w = quad 220 (XQ k) w
    simp only [quad,XQ,mul_sum,sum_mul]; /-> ⊢ ∑ x ∈ range 16, ∑ x_1 ∈ range 220, ∑ i ∈ range 220, tC k x * (w x_1 * XG k x x_1 i * w i) = ∑ x ∈ range 220, ∑ x_1 ∈ range 220, ∑ i ∈ range 16, w x * (tC k i * XG k i x x_1) * w x_1 -/ exact (S2s' _ _ _ _).trans (sum_congr rfl fun _ _ => sum_congr rfl fun _ _ => sum_congr rfl fun _ _ => by ring)
  let D := fun x => ∑ p ∈ range 80, (∑ c ∈ range 220, dz k p c*w c)*chi p x
  have tD : Trial D := by apply Trial.sum; intro a ha; have := tchi F (mem_range.1 ha); /-> a : ℕ;  ha : a ∈ range 80;  this : Trial (chi a)  ⊢ Trial fun x => (∑ c ∈ range 220, dz k a c * w c) * chi a x -/ fun_prop
  have d : ∫ x, D x*u x = ∑ p ∈ range 80, (∑ c ∈ range 220, dz k p c*w c)*w (140+p) := by
    simp only [D,sum_mul (range 80),mul_assoc,z]
    --> ⊢ ∫ (x : Space), ∑ x_1 ∈ range 80, (∑ c ∈ range 220, dz k x_1 c * w c) * (chi x_1 x * u x) = ∑ x ∈ range 80, (∑ c ∈ range 220, dz k x c * w c) * ∫ (x_1 : Space), chi x x_1 * u x_1
    rw [integral_finset_sum _ fun a ha => by have := tchi F (mem_range.1 ha); fun_prop]; /-> ⊢ ∑ i ∈ range 80, ∫ (a : Space), (∑ c ∈ range 220, dz k i c * w c) * (chi i a * u a) = … -/ simp only [integral_const_mul]
  have e : quad 220 (XR k) w = -0.000001*∑ c ∈ range 140, w c^2+(2*(∫ x, D x*u x)-quad 80 (AA k) fun p => w (140+p)) := by
    rw [d,quad,sum_range_add _ 140 80,quad,mul_sum,mul_sum,← sum_sub_distrib]; refine congrArg₂ _ (sum_congr rfl fun p h => ?_) (sum_congr rfl fun p h => ?_)
    --> p : ℕ;  h : p ∈ range 140  ⊢ ∑ j ∈ range 220, w p * XR k p j * w j = -1e-6 * w p ^ 2
    · have h := mem_range.1 h; simp [XR,h,show p<220 by omega]; /-> h : p < 140  ⊢ w p * 1e-6 * w p = 1e-6 * w p ^ 2 -/ ring
    --> p : ℕ;  h : p ∈ range 80
    --> ⊢ ∑ j ∈ range 220, w (140 + p) * XR k (140 + p) j * w j = 2 * ((∑ c ∈ range 220, dz k p c * w c) * w (140 + p)) - ∑ j ∈ range 80, w (140 + p) * AA k p j * w (140 + j)
    · simp only [XR,show ¬140+p<140 by omega,if_false,mul_sub,sub_mul,sum_sub_distrib,Nat.add_sub_cancel_left,sum_mul,mul_sum]
      --> ⊢ ∑ x ∈ range 220, w (140 + p) * (2 * dz k p x) * w x - ∑ x ∈ range 220, (w (140 + p) * if x < 140 then 0 else AA k p (x - 140)) * w x = ∑ i ∈ range 220, 2 * (dz k p i * w i * w (140 + p)) - …
      refine congrArg₂ _ (sum_congr rfl fun _ _ => by ring) ?_
      --> ⊢ ∑ x ∈ range 220, (w (140 + p) * if x < 140 then 0 else AA k p (x - 140)) * w x = ∑ j ∈ range 80, w (140 + p) * AA k p j * w (140 + j)
      rw [sum_range_add _ 140 80,sum_eq_zero fun i h => by simp [mem_range.1 h]]; /-> ⊢ 0 + ∑ x ∈ range 80, (w (140 + p) * if 140 + x < 140 then 0 else AA k p (140 + x - 140)) * w (140 + x) = … -/ simp
  have f : 0 ≤ quad 220 (fun c d => XR k c d-XQ k c d) w := ps w
  replace f : 0 ≤ quad 220 (XR k) w-quad 220 (XQ k) w := by simpa only [quad,mul_sub,sub_mul,sum_sub_distrib] using f
  have cmb {A B C D E : Space → ℝ} {r s} (a : 0 ≤ ∫ x, A x) (b : 0 ≤ ∫ x, B x) (c : ∫ x, C x = r) (d : ∫ x, D x = s) (h : ∀ᵐ x, 0.5625*A x+0.4375*B x+2*D x ≤ E x+C x) (_ : Integrable A) (_ : Integrable B) (_ : Integrable C) (_ : Integrable D) (_ : Integrable E) : 2*s-r ≤ ∫ x, E x := by
    have := integral_mono_ae (by fun_prop) (by fun_prop) h
    --> this : ∫ (x : Space), 0.5625 * A x + 0.4375 * B x + 2 * D x ≤ ∫ (x : Space), E x + C x
    rw [integral_add,integral_add,integral_add] at this
    --> this : ((∫ (a : Space), 0.5625 * A a) + ∫ (a : Space), 0.4375 * B a) + ∫ (a : Space), 2 * D a ≤ (∫ (a : Space), E a) + ∫ (a : Space), C a
    · simp only [integral_const_mul] at this; /-> this : ((0.5625 * ∫ (a : Space), A a) + 0.4375 * ∫ (a : Space), B a) + 2 * ∫ (a : Space), D a ≤ … -/ linarith
    --> this : ((∫ (a : Space), 0.5625 * A a) + ∫ (a : Space), 0.4375 * B a) + ∫ (a : Space), 2 * D a ≤ ∫ (x : Space), E x + C x
    --> ⊢ Integrable E volume
    all_goals fun_prop
  refine le_trans (by linarith) (cmb a b c d ?_ (by fun_prop) (by fun_prop) (by fun_prop) (by clear_value D; fun_prop) (by unfold vv; /-> ⊢ Integrable (fun x => gradSq u x / 2 + (-10 / ‖x‖ - 1 / ‖x - zp 1.4‖ + lam k * sw k x) * u x ^ 2 + (cA + cB + gam k) * u x ^ 2) volume -/ fun_prop))
  filter_upwards [Measure.ae_ne volume (0:Space),Measure.ae_ne volume (zp 1.4)] with x x0 x1
  --> x : Space;  x0 : x ≠ 0;  x1 : x ≠ zp 1.4  ⊢ (long)
  have r0 := norm_pos_iff.2 x0; have r1 := norm_pos_iff.2 (sub_ne_zero.2 x1); have p := P x
  --> r0 : 0 < ‖x‖;  r1 : 0 < ‖x - zp 1.4‖;  p : 0 < Kn (k + 3) x  ⊢ (long)
  have hD : D x = _ := eq_sub_of_add_eq' (eq_sub_iff_add_eq.1 (f9 F k w x))
  --> hD : D x = 0.5625 * fw k w 5 x + 0.4375 * fw k w 6 x + cA * fw k w 0 x + cB * fw k w 1 x - 10.25 * fw k w 2 x - 1.0625 * fw k w 3 x + lam k * fw k w 4 x - fw k w 9 x
  --> ⊢ (long)
  have K : Kn 0 x=1 ∧ Kn 1 x=‖x‖^2 ∧ Kn 2 x=(‖x‖^2)^2 ∧ Kn 6 x=1/‖x‖ ∧ Kn 7 x=1/‖x-zp 1.4‖ ∧ Kn 8 x=‖x‖ ∧ Kn 9 x=‖x-zp 1.4‖ := by simp [Kn,PK,kc,kd,nd]
  have : 0 ≤ (u x-41*(fw k w 0 x-‖x‖*fw k w 2 x))^2/4/‖x‖+(u x-17*(fw k w 1 x-‖x-zp 1.4‖*fw k w 3 x))^2/16/‖x-zp 1.4‖+lam k*(u x-Kn (k+3) x*fw k w 4 x)^2/Kn (k+3) x+(gam k*u x+fw k w 9 x+‖x‖^2*fw k w 10 x)^2/gam k := by positivity
  refine sub_nonneg.1 (this.trans_eq ?_)
  rw [hD]; simp [sum_range_succ,tC,tK,tI,tJ,K,f10,bohrLevel,vv,sw,cA,cB]
  generalize ‖x-zp 1.4‖ = r at r1; generalize Kn (k+3) x = s at p
  --> r : ℝ;  r1 : 0 < r;  s : ℝ;  p : 0 < s  ⊢ (long)
  field_simp; ring
lemma oneb {u} (hu : Trial u) : quad 80 (AA k) (fun p => ∫ x, chi p x*u x) ≤ form₁ (fun x => vv x+lam k*sw k x) u u+(cA+cB+gam k)*∫ x, u x^2 := by
  let w (b : Fin 140 → ℝ) (u : Space → ℝ) (c : ℕ) := if h : c<140 then b ⟨c,h⟩ else ∫ x, chi (c-140) x*u x
  have wz (b u p) : w b u (140+p) = ∫ x, chi p x*u x := by simp [w]
  let m (q c) := ∑ a ∈ range 780, XF k 0 c a*∫ x, hydrogenState (164/9) q x*ph a x
  let L := Matrix.mulVecLin (Matrix.of fun (q : hydrogenShells 7) (c : Fin 140) => m q c)
  have e (b u q) (hu : Trial u) (h : q ∈ hydrogenShells 7) : ∫ x, hydrogenState (164/9) q x*(u x-fw k (w b u) 0 x) = (∫ x, hydrogenState (164/9) q x*u x)-(L b ⟨q,h⟩+∑ p ∈ range 80, m q (140+p)*∫ x, chi p x*u x) := by
    have t := trial_hydrogenState (Z:=164/9) (by norm_num) h; have T := tfw F k (w b u) 0
    --> t : Trial (hydrogenState (164 / 9) q);  T : Trial (fw k (w b u) 0)
    have this (w : ℕ → ℝ) : ∫ x, hydrogenState (164/9) q x*fw k w 0 x = ∑ c ∈ range 220, m q c*w c := by
      simp only [fw,lc,mul_sum (range 780),mul_left_comm (hydrogenState _ _ _)]
      --> ⊢ ∫ (x : Space), ∑ x_1 ∈ range 780, (∑ c ∈ range 220, w c * XF k 0 c x_1) * (hydrogenState (164 / 9) q x * ph x_1 x) = ∑ c ∈ range 220, m q c * w c
      rw [integral_finset_sum _ fun a ha => by have := tph F (mem_range.1 ha); /-> a : ℕ;  ha : a ∈ range 780;  this : Trial (ph a)  ⊢ Integrable (fun x => (∑ c ∈ range 220, w c * XF k 0 c a) * (hydrogenState (164 / 9) q x * ph a x)) volume -/ fun_prop]
      --> ⊢ ∑ i ∈ range 780, ∫ (a : Space), (∑ c ∈ range 220, w c * XF k 0 c i) * (hydrogenState (164 / 9) q a * ph i a) = ∑ c ∈ range 220, m q c * w c
      simp only [integral_const_mul]; simp only [m,sum_mul]; rw [sum_comm]
      --> ⊢ ∑ y ∈ range 220, ∑ x ∈ range 780, w y * XF k 0 y x * ∫ (a : Space), hydrogenState (164 / 9) q a * ph x a = ∑ x ∈ range 220, ∑ i ∈ range 780, (XF k 0 x i * ∫ (x : Space), hydrogenState (164 / 9) q x * ph i x) * w x
      exact sum_congr rfl fun _ _ => sum_congr rfl fun _ _ => by ring
    simp only [mul_sub]; rw [integral_sub (by fun_prop) (by fun_prop),this,sum_range_add _ 140 80,sum_range]
    --> ⊢ (∫ (a : Space), hydrogenState (164 / 9) q a * u a) - (∑ i, m q ↑i * w b u ↑i + ∑ x ∈ range 80, m q (140 + x) * w b u (140 + x)) = …
    simp only [wz]; /-> ⊢ … - (∑ i, m q ↑i * w b u ↑i + ∑ x ∈ range 80, m q (140 + x) * ∫ (x_1 : Space), chi x x_1 * u x_1) = … - (L b ⟨q, h⟩ + ∑ x ∈ range 80, m q (140 + x) * ∫ (x_1 : Space), chi x x_1 * u x_1) -/ simp [L,Matrix.mulVec,dotProduct,w]
  have i : Function.Injective L := by
    rw [injective_iff_map_eq_zero]; intro b hb
    --> b : Fin 140 → ℝ;  hb : L b = 0  ⊢ b = 0
    have t : Trial fun _ : Space => (0:ℝ) := by fun_prop
    --> t : Trial fun x => 0
    have := key F G k3 P W t (w b fun _ => 0) (wz _ _) fun q h => by rw [e b _ q t h,hb]; /-> q : ℕ × ℤ × ℕ;  h : q ∈ hydrogenShells 7  ⊢ (∫ (x : Space), hydrogenState (164 / 9) q x * 0) - (0 ⟨q, h⟩ + ∑ p ∈ range 80, m q (140 + p) * ∫ (x : Space), chi p x * 0) = 0 -/ simp
    --> this : (1e-6 * ∑ c ∈ range 140, w b (fun x => 0) c ^ 2 + quad 80 (AA k) fun p => w b (fun x => 0) (140 + p)) ≤ ∫ (x : Space), gradSq (fun x => 0) x / 2 + (vv x + lam k * sw k x) * 0 ^ 2 + (cA + cB + gam k) * 0 ^ 2
    simp [wz,quad,gradSq,pd] at this
    --> this : 1e-6 * ∑ c ∈ range 140, w b (fun x => 0) c ^ 2 ≤ 0
    ext c; have s := single_le_sum (f:=fun c => w b (fun _ => 0) c^2) (fun _ _ => sq_nonneg _) (mem_range.2 c.2)
    --> c : Fin 140;  s : w b (fun x => 0) ↑c ^ 2 ≤ ∑ x ∈ range 140, w b (fun x => 0) x ^ 2  ⊢ b c = 0 c
    have : w b (fun _ => 0) c^2 ≤ 0 := by linarith
    --> this : w b (fun x => 0) ↑c ^ 2 ≤ 0
    simpa [w] using this
  obtain ⟨b,hb⟩ := (LinearMap.injective_iff_surjective_of_finrank_eq_finrank (by simp; decide +kernel)).1 i fun q => (∫ x, hydrogenState (164/9) q x*u x)-∑ p ∈ range 80, m q (140+p)*∫ x, chi p x*u x
  --> b : Fin 140 → ℝ
  --> hb : L b = fun q => (∫ (x : Space), hydrogenState (164 / 9) (↑q) x * u x) - ∑ p ∈ range 80, m (↑q) (140 + p) * ∫ (x : Space), chi p x * u x
  have := key F G k3 P W hu (w b u) (wz _ _) fun q h => by rw [e b _ q hu h,hb]; /-> q : ℕ × ℤ × ℕ;  h : q ∈ hydrogenShells 7  ⊢ (∫ (x : Space), hydrogenState (164 / 9) q x * u x) - ((fun q => (∫ (x : Space), hydrogenState (164 / 9) (↑q) x * u x) - ∑ p ∈ range 80, m (↑q) (140 + p) * ∫ (x : Space), chi p x * u x) ⟨q, h⟩ + ∑ p ∈ range 80, m q (140 + p) * ∫ (x : Space), chi p x * u x) = 0 -/ simp
  --> this : (1e-6 * ∑ c ∈ range 140, w b u c ^ 2 + quad 80 (AA k) fun p => w b u (140 + p)) ≤ ∫ (x : Space), gradSq u x / 2 + (vv x + lam k * sw k x) * u x ^ 2 + (cA + cB + gam k) * u x ^ 2
  have wv : Weight vv := by unfold vv; /-> ⊢ Weight fun x => -10 / ‖x‖ - 1 / ‖x - zp 1.4‖ -/ fun_prop
  rw [integral_add,integral_add,integral_div,integral_const_mul] at this
  --> this : … ≤ ((∫ (a : Space), gradSq u a) / 2 + ∫ (a : Space), (vv a + lam k * sw k a) * u a ^ 2) + (cA + cB + gam k) * ∫ (a : Space), u a ^ 2
  · simp only [wz] at this; rw [form₁_self (by fun_prop) hu]
    --> this : (1e-6 * ∑ c ∈ range 140, w b u c ^ 2 + quad 80 (AA k) fun p => ∫ (x : Space), chi p x * u x) ≤ …
    --> ⊢ … ≤ ((∫ (x : Space), gradSq u x) / 2 + ∫ (x : Space), (vv x + lam k * sw k x) * u x ^ 2) + …
    have : 0 ≤ ∑ c ∈ range 140, w b u c^2 := by positivity
    linarith
  --> this : … ≤ (∫ (a : Space), gradSq u a / 2 + (vv a + lam k * sw k a) * u a ^ 2) + ∫ (a : Space), (cA + cB + gam k) * u a ^ 2
  --> ⊢ Integrable (fun a => gradSq u a / 2) volume
  all_goals fun_prop
end X
end
end

-- Module Pw
def Pw.Facts : Prop :=
  (∀ «i» : ℕ, «i» < (400000 : ℕ) → (∀ «k» : ℕ, «k» < (511 : ℕ) → ((((«i» / (50 : ℕ)) + (255 : ℕ)) < (((«i» / (50 : ℕ)) - (255 : ℕ)) + «k»)) ∨ (((Numerics.«ceB» «i») + (Numerics.«ceC» (((«i» / (50 : ℕ)) - (255 : ℕ)) + «k»))) ≤ (Numerics.«cL» + ((Numerics.«ceA» «i») * … (the rest restates the numerics in Lean)
section
noncomputable section
namespace X
open QM Finset Numerics MeasureTheory
lemma po1 (x : ℝ) (h : 0≤x) : 0≤(54920605807389/68719476736000)*x^0+(-349906138447/549755813888)*x^1+(266077063875/549755813888)*x^2+(-349490830187/1099511627776)*x^3+(174850414413/1099511627776)*x^4+(-60029427333/1099511627776)*x^5+(6463062043/549755813888)*x^6+(-773632205/549755813888)*x^7+(77828863/1099511627776)*x^8 := by
  rcases le_total x (4) with g|h
  --> g : x ≤ 4
  · have k (u v : ℝ) (_ : 0≤u) (_ : 0≤v) : 0≤(54920605807389/4503599627370496000)*u^0*v^8+(66102944308903/1125899906842624000)*u^1*v^7+(105657450724049/562949953421312000)*u^2*v^6+(299125229318071/1125899906842624000)*u^3*v^5+(151118692681273/450359962737049600)*u^4*v^4+(241047255757821/1125899906842624000)*u^5*v^3+(6804979990803/70368744177664000)*u^6*v^2+(29088693835653/1125899906842624000)*u^7*v^1+(13357657905889/4503599627370496000)*u^8*v^0 := by positivity
    exact (k _ _ (sub_nonneg.2 h) (sub_nonneg.2 g)).trans_eq (by ring)
  --> h : 4 ≤ x
  rcases le_total x (8) with g|h
  --> g : x ≤ 8
  · have k (u v : ℝ) (_ : 0≤u) (_ : 0≤v) : 0≤(13357657905889/4503599627370496000)*u^0*v^8+(24341937787903/1125899906842624000)*u^1*v^7+(37826193759299/562949953421312000)*u^2*v^6+(118116305741071/1125899906842624000)*u^3*v^5+(38165961984773/450359962737049600)*u^4*v^4+(196669364322821/1125899906842624000)*u^5*v^3+(191914068688337/281474976710656000)*u^6*v^2+(1288092980824653/1125899906842624000)*u^7*v^1+(3059417450712389/4503599627370496000)*u^8*v^0 := by positivity
    exact (k _ _ (sub_nonneg.2 h) (sub_nonneg.2 g)).trans_eq (by ring)
  --> h : 8 ≤ x
  have k (u : ℝ) (_ : 0≤u) : 0≤(3059417450712389/68719476736000)*u^0+(38645935364801/549755813888)*u^1+(26333855127935/549755813888)*u^2+(20191159996853/1099511627776)*u^3+(4770865815813/1099511627776)*u^4+(712410321691/1099511627776)*u^5+(32874319811/549755813888)*u^6+(1716891411/549755813888)*u^7+(77828863/1099511627776)*u^8 := by positivity
  exact (k _ (sub_nonneg.2 h)).trans_eq (by ring)
lemma po2 (x : ℝ) (h : 0≤x) : 0≤(549755813/2199023255552)*x^0+(10127716857/2199023255552)*x^1+(-69239234413/2199023255552)*x^2+(381162360065/4398046511104)*x^3+(-523711248683/4398046511104)*x^4+(399254520987/4398046511104)*x^5+(-87743544451/2199023255552)*x^6+(21984087147/2199023255552)*x^7+(-5799913325/4398046511104)*x^8+(77828863/1099511627776)*x^9 := …  -- left out, as it's much like another proof
lemma po3 (x : ℝ) (h : 0≤x) : 0≤(49629637093/343597383680)*x^0+(-1)*x^1+(16492880877/8589934592)*x^2+(0)*x^3+(-138837771493/68719476736)*x^4+(0)*x^5+(87727957743/68719476736)*x^6+(0)*x^7+(-24226227131/68719476736)*x^8+(0)*x^9+(2354070879/68719476736)*x^10 := by
  rcases le_total x (1/4) with g|h
  · have k (u v : ℝ) (_ : 0≤u) (_ : 0≤v) : … (the rest is mostly numbers)
lemma po4 (x : ℝ) (h : 4≤x) : 0≤(-7016129/1000000)*x^0+(-127/500)*x^1+(-2004160725120564489/2000000000000000000)*x^2+(-203875530907659961/32000000000000000000)*x^3+(32991114496289407079/1000000000000000000000)*x^4+(674641894649119369/16000000000000000000)*x^5+(-66714492381062370091/500000000000000000000)*x^6+(-12176282671418493943/160000000000000000000)*x^7+(533133129720539957577/5000000000000000000000)*x^8+(85060932480240227/4000000000000000000)*x^9+(-6342835775632364161/250000000000000000000)*x^10+(-2036499804198820961/800000000000000000000)*x^11+(68662578903869002079/25000000000000000000000)*x^12+(7224891888191257/50000000000000000000)*x^13+(-438690711593569821/3125000000000000000000)*x^14+(-2542544537764931/800000000000000000000)*x^15+(66571267367520909/25000000000000000000000)*x^16+(-712837880013/80000000000000000000)*x^17+(18951877687057/2500000000000000000000)*x^18+(-188430529/32000000000000000000)*x^19+(5041478031/1000000000000000000000)*x^20 := by
  have k (u : ℝ) (_ : 0≤u) : 0≤(245054179879654952999/62500000000000000000)*u^0+(279121800901983656423069/1250000000000000000000)*u^1+(31521384945665431587104901/25000000000000000000000)*u^2+(348363018120064705027224243/100000000000000000000000)*u^3+(142423587960040355825946817/25000000000000000000000)*u^4+(305251282063716840631619237/50000000000000000000000)*u^5+(113787409029226098615909929/25000000000000000000000)*u^6+(245193805914907913024367737/100000000000000000000000)*u^7+(24454975286632637106129621/25000000000000000000000)*u^8+(3668188267277332039337273/12500000000000000000000)*u^9+(1668478702869016214905213/25000000000000000000000)*u^10+(1153295753039161669480163/100000000000000000000000)*u^11+(37767908211453309150431/25000000000000000000000)*u^12+(466283912751316101499/3125000000000000000000)*u^13+(276563761673277400287/25000000000000000000000)*u^14+(61794835294265464649/100000000000000000000000)*u^15+(662562119851598019/25000000000000000000000)*u^16+(8886190307993391/10000000000000000000000)*u^17+(112296608913439/5000000000000000000000)*u^18+(317943830759/800000000000000000000)*u^19+(5041478031/1000000000000000000000)*u^20 := by positivity
  exact (k _ (sub_nonneg.2 h)).trans_eq (by ring)
lemma mqp {a b : ℝ} (h : 0≤a) (g : a≤b) : pqp (a^2)≤pqp (b^2) := by unfold pqp; /-> ⊢ 0 * (a ^ 2) ^ 0 + 213448307 / 2000000000 * (a ^ 2) ^ 1 + 0 * (a ^ 2) ^ 2 + 7418517 / 10000000000 * (a ^ 2) ^ 3 + 1961 / 2000000000 * (a ^ 2) ^ 4 ≤ 0 * (b ^ 2) ^ 0 + 213448307 / 2000000000 * (b ^ 2) ^ 1 + 0 * (b ^ 2) ^ 2 + 7418517 / 10000000000 * (b ^ 2) ^ 3 + 1961 / 2000000000 * (b ^ 2) ^ 4 -/ gcongr
lemma mqn {a b : ℝ} (h : 0≤a) (g : a≤b) : pqn (a^2)≤pqn (b^2) := by unfold pqn; /-> ⊢ 64503683 / 2000000000 * (a ^ 2) ^ 0 + 0 * (a ^ 2) ^ 1 + 160414607 / 10000000000 * (a ^ 2) ^ 2 + 0 * (a ^ 2) ^ 3 + 0 * (a ^ 2) ^ 4 ≤ 64503683 / 2000000000 * (b ^ 2) ^ 0 + 0 * (b ^ 2) ^ 1 + 160414607 / 10000000000 * (b ^ 2) ^ 2 + 0 * (b ^ 2) ^ 3 + 0 * (b ^ 2) ^ 4 -/ gcongr
lemma mdp {a b : ℝ} (h : 0≤a) (g : a≤b) : pdp (a^2)≤pdp (b^2) := by unfold pdp; /-> ⊢ 0 * (a ^ 2) ^ 0 + 213448307 / 1000000000 * (a ^ 2) ^ 1 + 0 * (a ^ 2) ^ 2 + 7418517 / 2500000000 * (a ^ 2) ^ 3 + 1961 / 400000000 * (a ^ 2) ^ 4 ≤ 0 * (b ^ 2) ^ 0 + 213448307 / 1000000000 * (b ^ 2) ^ 1 + 0 * (b ^ 2) ^ 2 + 7418517 / 2500000000 * (b ^ 2) ^ 3 + 1961 / 400000000 * (b ^ 2) ^ 4 -/ gcongr
lemma mdn {a b : ℝ} (h : 0≤a) (g : a≤b) : pdn (a^2)≤pdn (b^2) := by unfold pdn; /-> ⊢ 64503683 / 2000000000 * (a ^ 2) ^ 0 + 0 * (a ^ 2) ^ 1 + 481243821 / 10000000000 * (a ^ 2) ^ 2 + 0 * (a ^ 2) ^ 3 + 0 * (a ^ 2) ^ 4 ≤ 64503683 / 2000000000 * (b ^ 2) ^ 0 + 0 * (b ^ 2) ^ 1 + 481243821 / 10000000000 * (b ^ 2) ^ 2 + 0 * (b ^ 2) ^ 3 + 0 * (b ^ 2) ^ 4 -/ gcongr
lemma mw0 {a b : ℝ} (h : 0≤a) (g : a≤b) : pw0 (a^2)≤pw0 (b^2) := by unfold pw0; gcongr
lemma w0p (y : ℝ) : 1/10≤pw0 (y^2) := by
  have := mw0 le_rfl (abs_nonneg y); rw [sq_abs] at this; /-> this : pw0 (0 ^ 2) ≤ pw0 (y ^ 2) -/ exact le_trans (by norm_num [pw0]) this
lemma cell {x : ℝ} (h : 0≤x) (n : ℝ) (p : 0<n) : ∃ i : ℕ, i/n≤x ∧ x<(i+1)/n :=
  ⟨⌊x*n⌋₊,(div_le_iff₀ p).2 (Nat.floor_le (by positivity)),(lt_div_iff₀ p).2 (Nat.lt_floor_add_one _)⟩
def Gf (t : ℝ) := t*(pqp t-pqn t)
lemma Gd (t) : HasDerivAt Gf (pdp t-pdn t) t := by
  have d : DifferentiableAt ℝ Gf t := by unfold Gf pqp pqn; /-> ⊢ DifferentiableAt ℝ (fun t => t * (0 * t ^ 0 + 213448307 / 2000000000 * t ^ 1 + 0 * t ^ 2 + 7418517 / 10000000000 * t ^ 3 + 1961 / 2000000000 * t ^ 4 - (64503683 / 2000000000 * t ^ 0 + 0 * t ^ 1 + 160414607 / 10000000000 * t ^ 2 + 0 * t ^ 3 + 0 * t ^ 4))) t -/ fun_prop
  refine d.hasDerivAt.congr_deriv ?_
  --> ⊢ deriv Gf t = pdp t - pdn t
  unfold Gf pqp pqn pdp pdn
  simp (disch:=fun_prop) only [deriv_fun_mul,deriv_fun_add,deriv_fun_sub,deriv_const,deriv_id'',deriv_pow_field]; norm_num; ring
lemma pw (P : Pw.Facts) {x y : ℝ} (hx : 0≤x) (hy : 0≤y) (h : |x-y|≤0.127) : y^2+1/pw0 (y^2)≤cL+Gf (x^2)^2*(cDD 0 y-10/x)-2*x^2*(pdp (x^2)-pdn (x^2))^2 := by
  rw [abs_le] at h
  --> h : -0.127 ≤ x - y ∧ x - y ≤ 0.127
  have e : Gf (x^2)^2*(cDD 0 y-10/x)=(pqp (x^2)-pqn (x^2))^2*x^4*cDD 0 y-10*(pqp (x^2)-pqn (x^2))^2*x^3 := by
    unfold Gf; by_cases z : x=0; simp [z]; /-> z : ¬x = 0  ⊢ (x ^ 2 * (pqp (x ^ 2) - pqn (x ^ 2))) ^ 2 * (cDD 0 y - 10 / x) = … -/ field_simp
  have D (a b) : 5.2≤cDD a b := by
    have : 0≤4/max 1.9 b := by positivity
    unfold cDD; norm_num at this ⊢; /-> this : 0 ≤ 4 / max (19 / 10) b  ⊢ 26 / 5 ≤ 1993 / 380 + 4 / max (19 / 10) b -/ linarith
  rw [e]; rcases le_or_gt 4 x with g|g
  --> g : 4 ≤ x
  --> ⊢ y ^ 2 + 1 / pw0 (y ^ 2) ≤ cL + ((pqp (x ^ 2) - pqn (x ^ 2)) ^ 2 * x ^ 4 * cDD 0 y - 10 * (pqp (x ^ 2) - pqn (x ^ 2)) ^ 2 * x ^ 3) - …
  · have a := po4 x g
    have D : 5.244*x+3.875≤x*cDD 0 y := by
      have : 3.875≤x*(4/max 1.9 y) := by
        rw [← mul_div_assoc,le_div_iff₀ (by positivity)]; /-> ⊢ 3.875 * max 1.9 y ≤ x * 4 -/ rcases max_cases 1.9 y with k|k <;> linarith
      unfold cDD; /-> ⊢ 5.244 * x + 3.875 ≤ x * (7.35 - 4 / 1.9 + 4 / max 1.9 y) -/ linarith
    have b := mul_le_mul_of_nonneg_left D (show 0≤(pqp (x^2)-pqn (x^2))^2*x^3 by positivity)
    --> b : (pqp (x ^ 2) - pqn (x ^ 2)) ^ 2 * x ^ 3 * (5.244 * x + 3.875) ≤ (pqp (x ^ 2) - pqn (x ^ 2)) ^ 2 * x ^ 3 * (x * cDD 0 y)
    have c := one_div_le_one_div_of_le (by norm_num) (w0p y)
    --> c : 1 / pw0 (y ^ 2) ≤ 1 / (1 / 10)
    have d : y^2≤(x+0.127)^2 := by gcongr; /-> ⊢ y ≤ x + 0.127 -/ linarith
    unfold pqp pqn at b ⊢; unfold pdp pdn cL; linarith
  --> g : x < 4
  --> ⊢ y ^ 2 + 1 / pw0 (y ^ 2) ≤ cL + ((pqp (x ^ 2) - pqn (x ^ 2)) ^ 2 * x ^ 4 * cDD 0 y - 10 * (pqp (x ^ 2) - pqn (x ^ 2)) ^ 2 * x ^ 3) - …
  obtain ⟨i,a,b⟩ := cell hx 100000 (by norm_num); obtain ⟨j,c,d⟩ := cell hy 2000 (by norm_num)
  --> i : ℕ;  a : ↑i / 100000 ≤ x;  b : x < (↑i + 1) / 100000;  j : ℕ;  c : ↑j / 2000 ≤ y
  --> d : y < (↑j + 1) / 2000
  have i1 : i<400000 := by rify; /-> ⊢ ↑i < 400000 -/ linarith
  have i2 : i<50*j+12751 := by rify; /-> ⊢ ↑i < 50 * ↑j + 12751 -/ linarith
  have i3 : 50*j< i+12702 := by rify; /-> ⊢ 50 * ↑j < ↑i + 12702 -/ linarith
  have k := (P.1 i i1 (j-(i/50-255)) (by omega)).resolve_left (by omega)
  --> k : ceB i + ceC (i / 50 - 255 + (j - (i / 50 - 255))) ≤ cL + ceA i * ceD (i / 50 - 255 + (j - (i / 50 - 255)))
  rw [show i/50-255+(j-(i/50-255))=j by omega] at k
  --> k : ceB i + ceC j ≤ cL + ceA i * ceD j
  have z : (0:ℝ)≤ i/100000 := by positivity
  replace b := b.le; replace d := d.le
  --> b : x ≤ (↑i + 1) / 100000;  d : y ≤ (↑j + 1) / 2000
  have := mqp z a; have := mqn z a; have := mdp z a; have := mdn z a
  --> this✝² : pqp ((↑i / 100000) ^ 2) ≤ pqp (x ^ 2);  this✝¹ : pqn ((↑i / 100000) ^ 2) ≤ pqn (x ^ 2)
  --> this✝ : pdp ((↑i / 100000) ^ 2) ≤ pdp (x ^ 2);  this : pdn ((↑i / 100000) ^ 2) ≤ pdn (x ^ 2)
  have := mqp hx b; have := mqn hx b; have := mdp hx b; have := mdn hx b
  --> this✝² : pqp (x ^ 2) ≤ pqp (((↑i + 1) / 100000) ^ 2)
  --> this✝¹ : pqn (x ^ 2) ≤ pqn (((↑i + 1) / 100000) ^ 2)
  --> this✝ : pdp (x ^ 2) ≤ pdp (((↑i + 1) / 100000) ^ 2)
  --> this : pdn (x ^ 2) ≤ pdn (((↑i + 1) / 100000) ^ 2)
  have A : ceA i≤|pqp (x^2)-pqn (x^2)|^2*x^4 := by
    unfold ceA cAA; gcongr ?_^2*?_^4
    --> ⊢ max 0 (max (pqp ((↑i / 100000) ^ 2) - pqn (((↑i + 1) / 100000) ^ 2)) (pqn ((↑i / 100000) ^ 2) - pqp (((↑i + 1) / 100000) ^ 2))) ≤ |pqp (x ^ 2) - pqn (x ^ 2)|
    refine max_le (abs_nonneg _) (max_le_max ?_ ?_) <;> linarith
  have B : 10*|pqp (x^2)-pqn (x^2)|^2*x^3+2*x^2*|pdp (x^2)-pdn (x^2)|^2≤ceB i := by
    unfold ceB cBB; /-> ⊢ … ≤ 10 * max (pqp (((↑i + 1) / 100000) ^ 2) - pqn ((↑i / 100000) ^ 2)) (pqn (((↑i + 1) / 100000) ^ 2) - pqp ((↑i / 100000) ^ 2)) ^ 2 * ((↑i + 1) / 100000) ^ 3 + 2 * ((↑i + 1) / 100000) ^ 2 * max (pdp (((↑i + 1) / 100000) ^ 2) - pdn ((↑i / 100000) ^ 2)) (pdn (((↑i + 1) / 100000) ^ 2) - pdp ((↑i / 100000) ^ 2)) ^ 2 -/ gcongr 10*?_^2*?_^3+2*?_^2*?_^2 <;> refine max_le_max ?_ ?_ <;> linarith
  have C : y^2+1/pw0 (y^2)≤ceC j := add_le_add (by gcongr) (one_div_le_one_div_of_le (lt_of_lt_of_le (by norm_num) (w0p _)) (mw0 (by positivity) c))
  have E : ceD j≤cDD 0 y := by unfold ceD cDD; /-> ⊢ 7.35 - 4 / 1.9 + 4 / max 1.9 ((↑j + 1) / 2000) ≤ 7.35 - 4 / 1.9 + 4 / max 1.9 y -/ gcongr
  have := mul_le_mul A E (le_trans (by norm_num) (D _ _)) (by positivity)
  --> this : ceA i * ceD j ≤ |pqp (x ^ 2) - pqn (x ^ 2)| ^ 2 * x ^ 4 * cDD 0 y
  simp only [sq_abs] at this B; /-> this : ceA i * ceD j ≤ (pqp (x ^ 2) - pqn (x ^ 2)) ^ 2 * x ^ 4 * cDD 0 y;  B : 10 * (pqp (x ^ 2) - pqn (x ^ 2)) ^ 2 * x ^ 3 + 2 * x ^ 2 * (pdp (x ^ 2) - pdn (x ^ 2)) ^ 2 ≤ ceB i -/ linarith
def yy (x : Space) := ‖x-zp 0.127‖
lemma Kw (P : Pw.Facts) (x) : Kn 3 x=pw0 (yy x^2) ∧ Kn 4 x=pw1 (yy x^2) ∧ Kn 5 x=pw2 (yy x^2) := by
  have := P.2.1
  simp [Kn,PK,kc,kd,sum_range_succ,this,pw0,pw1,pw2,yy]
lemma K2 (P : Pw.Facts) (x) : 1.9+yy x≤Kn 5 x := by
  rw [(Kw P x).2.2,pw2]; /-> ⊢ 1.9 + yy x ≤ 140492933217 / 68719476736 * (yy x ^ 2) ^ 0 + 16492880877 / 8589934592 * (yy x ^ 2) ^ 1 + -138837771493 / 68719476736 * (yy x ^ 2) ^ 2 + 87727957743 / 68719476736 * (yy x ^ 2) ^ 3 + -24226227131 / 68719476736 * (yy x ^ 2) ^ 4 + 2354070879 / 68719476736 * (yy x ^ 2) ^ 5 + 0 * (yy x ^ 2) ^ 6 + 0 * (yy x ^ 2) ^ 7 + 0 * (yy x ^ 2) ^ 8 -/ linarith [po3 (yy x) (norm_nonneg _)]
lemma Kl (P : Pw.Facts) {k} (h : k<3) (x) : 1/1000≤Kn (k+3) x := by
  interval_cases k
  --> h : 0 < 3  ⊢ 1 / 1000 ≤ Kn (0 + 3) x
  · linarith [(Kw P x).1,w0p (yy x)]
  --> h : 1 < 3  ⊢ 1 / 1000 ≤ Kn (1 + 3) x
  · rw [(Kw P x).2.1,pw1]; linarith [po1 _ (sq_nonneg (yy x))]
  --> h : 2 < 3  ⊢ 1 / 1000 ≤ Kn (2 + 3) x
  · linarith [K2 P x,show 0≤yy x from norm_nonneg _]
lemma Kp (P : Pw.Facts) {k} (h : k<3) (x) : 0<Kn (k+3) x := by linarith [Kl P h x]
lemma swb (P : Pw.Facts) {k} (h : k<3) (x) : 0≤ sw k x ∧ sw k x≤1000 :=
  ⟨(one_div_pos.2 (Kp P h x)).le,(div_le_iff₀ (Kp P h x)).2 (by linarith [Kl P h x])⟩
lemma sw1 (P : Pw.Facts) (x) : sw 1 x≤yy x^2+1.25 := by
  rw [sw,div_le_iff₀ (Kp P (by decide) x),(Kw P x).2.1,pw1]; linarith [po2 _ (sq_nonneg (yy x))]
lemma swc (P : Pw.Facts) {k} (h : k<3) : Continuous (sw k) := by
  refine continuous_const.div ?_ fun x => (Kp P h x).ne'
  --> ⊢ Continuous (Kn (k + 3))
  unfold Kn PK; simp only [show k+3<6 by omega,if_true]; /-> ⊢ Continuous fun x => ∑ n ∈ range (if k + 3 < 3 then 3 else 9), kc (k + 3) n * (‖x - zp (kd (k + 3))‖ ^ 2) ^ n -/ fun_prop
lemma sww (P : Pw.Facts) {k} (h : k<3) : Weight (sw k) :=
  Weight.mono (g:=fun _ => 1000) (by fun_prop) (swc P h).aestronglyMeasurable fun x => by rw [abs_of_nonneg (swb P h x).1]; /-> ⊢ sw k x ≤ 1000 -/ exact (swb P h x).2
end X
end
end

-- Module Ims
section
noncomputable section
namespace X
open QM Finset Numerics MeasureTheory
def av {N} (f u : Config N → ℝ) := ∫ x, f x*u x^2
def En {N} (u : Config N → ℝ) := ∑ i, ((∫ x, gradSqOf i u x)/2+∫ x, vv (x i)*u x^2)+(∑ i, ∑ j with j≠i, ∫ x, 1/‖x i-x j‖*u x^2)/2
@[fun_prop] lemma wvv : Weight vv := by unfold vv; fun_prop
def Ce (k N up : ℕ) (e l : ℝ) := ∀ u : Config N → ℝ, Test u → Pauli up u → e*(∫ x, u x^2)≤En u+l*∑ i, ∫ x, sw k (x i)*u x^2
lemma pdm {N} {f g : Config N → ℝ} (a : Differentiable ℝ f) (b : Differentiable ℝ g) (v x) : pd v (fun x => f x*g x) x=pd v f x*g x+f x*pd v g x := by
  simp [pd,fderiv_fun_mul (a x) (b x)]; /-> ⊢ f x * (fderiv ℝ g x) v + g x * (fderiv ℝ f x) v = (fderiv ℝ f x) v * g x + f x * (fderiv ℝ g x) v -/ ring
lemma homog {k N up} {e l : ℝ} (W : Weight (sw k)) (h : ∀ u : Config N → ℝ, Test u → Pauli up u → ∫ x, u x^2=1 → e≤∑ i, ((∫ x, gradSqOf i u x)/2+∫ x, (vv (x i)+l*sw k (x i))*u x^2)+(∑ i, ∑ j with j≠i, ∫ x, 1/‖x i-x j‖*u x^2)/2) : Ce k N up e l := by
  intro u t p
  --> u : Config N → ℝ;  t : Test u;  p : Pauli up u
  --> ⊢ e * ∫ (x : Config N), u x ^ 2 ≤ En u + l * ∑ i, ∫ (x : Config N), sw k (x i) * u x ^ 2
  rcases (show 0≤∫ x, u x^2 by positivity).eq_or_lt with z|z
  --> z : 0 = ∫ (x : Config N), u x ^ 2
  · have a := (integral_eq_zero_iff_of_nonneg (fun x => sq_nonneg (u x)) (by fun_prop)).1 z.symm
    --> a : (fun x => u x ^ 2) =ᵐ[volume] 0
    have b := (Continuous.ae_eq_iff_eq volume (t.smooth.continuous.pow 2) continuous_const).1 a
    --> b : u ^ 2 = fun x => Real.zero✝
    obtain rfl : u=fun _ => 0 := funext fun x => pow_eq_zero_iff two_ne_zero |>.1 (congrFun b x)
    --> t : Test fun x => 0;  p : Pauli up fun x => 0;  z : 0 = ∫ (x : Config N), (fun x => 0) x ^ 2
    --> a : (fun x => (fun x => 0) x ^ 2) =ᵐ[volume] 0;  b : (fun x => 0) ^ 2 = fun x => Real.zero✝
    --> ⊢ e * ∫ (x : Config N), (fun x => 0) x ^ 2 ≤ (En fun x => 0) + l * ∑ i, ∫ (x : Config N), sw k (x i) * (fun x => 0) x ^ 2
    simp [En,gradSqOf,pd]
  --> z : 0 < ∫ (x : Config N), u x ^ 2
  obtain ⟨c,hc⟩ : ∃ c : ℝ, c^2=(∫ x, u x^2)⁻¹ := ⟨_,Real.sq_sqrt (by positivity)⟩
  have a := h (fun x => c*u x) (by fun_prop) (fun i j a b x => by simp [p i j a b x]) (by simp only [mul_pow,integral_const_mul,hc,inv_mul_cancel₀ z.ne'])
  --> a : e ≤ ∑ i, ((∫ (x : Config N), gradSqOf i (fun x => c * u x) x) / 2 + ∫ (x : Config N), (vv (x i) + l * sw k (x i)) * (c * u x) ^ 2) + (∑ i, ∑ j with j ≠ i, ∫ (x : Config N), 1 / ‖x i - x j‖ * (c * u x) ^ 2) / 2
  have d (v x) : pd v (fun x => c*u x) x=c*pd v u x := by rw [pdm (by fun_prop) t.differentiable]; /-> ⊢ pd v (fun x => c) x * u x + c * pd v u x = c * pd v u x -/ simp [pd]
  have s (i) : ∫ x, (vv (x i)+l*sw k (x i))*u x^2=(∫ x, vv (x i)*u x^2)+l*∫ x, sw k (x i)*u x^2 := by
    simp only [add_mul,mul_assoc]; /-> ⊢ ∫ (x : Config N), vv (x i) * u x ^ 2 + l * (sw k (x i) * u x ^ 2) = … -/ rw [integral_add (by fun_prop) (by fun_prop),integral_const_mul]
  rw [← le_div_iff₀ z,div_eq_mul_inv,← hc]; refine a.trans_eq ?_
  --> ⊢ ∑ i, ((∫ (x : Config N), gradSqOf i (fun x => c * u x) x) / 2 + ∫ (x : Config N), (vv (x i) + l * sw k (x i)) * (c * u x) ^ 2) + (∑ i, ∑ j with j ≠ i, ∫ (x : Config N), 1 / ‖x i - x j‖ * (c * u x) ^ 2) / 2 = (En u + …) * c ^ 2
  simp only [En,gradSqOf,d,mul_pow,mul_left_comm _ (c^2),← mul_sum,integral_const_mul,s,sum_add_distrib,← sum_div]; ring
lemma sl4 {e} (W : Weight (sw 2)) (C : ∀ up≤4, Ce 2 4 up e 1) (i : Fin 5) {u : Config 5 → ℝ} (t : Test u) (p : ∀ a b, a≠i → b≠i → a≠b → (a.1<3 ↔ b.1<3) → ∀ x, u (x ∘ Equiv.swap a b)= -u x) :
    e*(∫ x, u x^2)≤∑ a, ((∫ x, gradSqOf (i.succAbove a) u x)/2+∫ x, vv (x (i.succAbove a))*u x^2)+(∑ a, ∑ b with b≠a, ∫ x, 1/‖x (i.succAbove a)-x (i.succAbove b)‖*u x^2)/2+∑ a, ∫ x, sw 2 (x (i.succAbove a))*u x^2 := by
  have he := Fin.succAbove_right_injective (p:=i)
  --> he : Function.Injective i.succAbove
  let s := Slice.several i.succAbove he
  have r : Rapid u := by fun_prop
  have A (a) := lifts_gradSqOf t he a (w:=fun _ => 1) (by fun_prop)
  --> A : ∀ (a : Fin 4), (Slice.several i.succAbove he).Lifts u (fun u => ∫ (y : Config 4), 1 * gradSqOf a u y) (∫ (x : Config 5), 1 * gradSqOf (i.succAbove a) u x)
  simp only [one_mul] at A
  --> A : ∀ (a : Fin 4), … u (fun u => ∫ (y : Config 4), gradSqOf a u y) (∫ (x : Config 5), gradSqOf (i.succAbove a) u x)
  have B (v) (h : Weight v) := s.lifts_mean r h
  --> B : ∀ (v : Config 4 → ℝ), Weight v → s.Lifts u (fun u => ∫ (y : Config 4), v y * u y ^ 2) (∫ (x : Config (4 + 1)), v (s.get x) * u x ^ 2)
  refine (s.lifts_sq r |>.const_mul e).le (((Slice.Lifts.sum univ fun a _ => ((A a).div_const 2).add (B (fun y => vv (y a)) (by fun_prop))).add ((Slice.Lifts.sum univ fun a _ => Slice.Lifts.sum {b | b≠a} fun b h => B (fun y => 1/‖y a-y b‖) (by fun_prop)).div_const 2)).add (Slice.Lifts.sum univ fun a _ => B (fun y => sw 2 (y a)) (by fun_prop))) fun x => ?_
  --> x : Config (4 + 1)
  --> ⊢ e * ∫ (y : Config 4), (fun y => u (s.put x y)) y ^ 2 ≤ ∑ a, ((∫ (y : Config 4), gradSqOf a (fun y => u (s.put x y)) y) / 2 + ∫ (y : Config 4), vv (y a) * (fun y => u (s.put x y)) y ^ 2) + (∑ a, ∑ a_1 with a_1 ≠ a, ∫ (y : Config 4), 1 / ‖y a - y a_1‖ * (fun y => u (s.put x y)) y ^ 2) / 2 + ∑ a, ∫ (y : Config 4), sw 2 (y a) * (fun y => u (s.put x y)) y ^ 2
  have := C (if i.1<3 then 2 else 3) (by split_ifs <;> omega) (fun y => u (s.put x y)) (s.test t x) fun a b h g y => by
    --> a b : Fin 4;  h : a ≠ b;  g : (↑a < if ↑i < 3 then 2 else 3) ↔ ↑b < if ↑i < 3 then 2 else 3
    --> y : Fin 4 → Space  ⊢ (fun y => u (s.put x y)) (y ∘ ⇑(Equiv.swap a b)) = -(fun y => u (s.put x y)) y
    beta_reduce
    --> ⊢ u (s.put x (y ∘ ⇑(Equiv.swap a b))) = -u (s.put x y)
    rw [← p _ _ (i.succAbove_ne a) (i.succAbove_ne b) (he.ne h) (by clear * - g; revert i a b; /-> ⊢ ∀ (i : Fin 5) (a b : Fin 4), ((↑a < if ↑i < 3 then 2 else 3) ↔ ↑b < if ↑i < 3 then 2 else 3) → (↑(i.succAbove a) < 3 ↔ ↑(i.succAbove b) < 3) -/ decide)]
    --> ⊢ u (s.put x (y ∘ ⇑(Equiv.swap a b))) = u (s.put x y ∘ ⇑(Equiv.swap (i.succAbove a) (i.succAbove b)))
    congr 1; apply Slice.several_put_eq
    --> ⊢ ∀ (a_1 : Fin 4), … (i.succAbove a_1) = (y ∘ ⇑(Equiv.swap a b)) a_1
    · intro c; /-> c : Fin 4  ⊢ (s.put x y ∘ ⇑(Equiv.swap (i.succAbove a) (i.succAbove b))) (i.succAbove c) = (y ∘ ⇑(Equiv.swap a b)) c -/ simp [he.swap_apply,s]
    --> ⊢ ∀ (j : Fin (4 + 1)), (∀ (a : Fin 4), j ≠ i.succAbove a) → … j = x j
    · intro j h; rw [Function.comp,Equiv.swap_apply_of_ne_of_ne (h a) (h b)]; apply Slice.several_put_other; /-> j : Fin (4 + 1);  h : ∀ (a : Fin 4), j ≠ i.succAbove a  ⊢ ∀ (a : Fin 4), j ≠ i.succAbove a -/ exact h
  --> this : e * ∫ (x_1 : Config 4), u (s.put x x_1) ^ 2 ≤ (En fun y => u (s.put x y)) + 1 * ∑ i, ∫ (x_1 : Config 4), sw 2 (x_1 i) * u (s.put x x_1) ^ 2
  rwa [one_mul] at this
def Uf (x : Space) := cDD 0 (yy x)-10/‖x‖
@[fun_prop] lemma wU : Weight Uf := by
  have : Weight fun x => 4/max 1.9 (yy x) := Weight.mono (g:=fun _ => 4) (by fun_prop) (Measurable.aestronglyMeasurable (by unfold yy; fun_prop)) fun x => by
    --> x : Space  ⊢ |4 / max 1.9 (yy x)| ≤ 4
    rw [abs_of_nonneg (by positivity)]; /-> ⊢ 4 / max 1.9 (yy x) ≤ 4 -/ exact div_le_self (by norm_num) (le_max_of_le_left (by norm_num))
  have k (f : Space → ℝ) (h : Weight f) : Weight fun x => 7.35-4/1.9+f x-10/‖x‖ := by fun_prop
  convert k _ this using 2; /-> x✝ : Space  ⊢ Uf x✝ = 7.35 - 4 / 1.9 + 4 / max 1.9 (yy x✝) - 10 / ‖x✝‖ -/ norm_num [Uf,cDD]
lemma scr (P : Pw.Facts) {x y : Space} (h : x≠y) : sw 2 y+(cDD 0 (yy x)-7.35)/4≤1/‖x-y‖ := by
  have b : 0≤yy y := norm_nonneg _
  have a : sw 2 y≤1/(1.9+yy y) := one_div_le_one_div_of_le (by positivity) (K2 P y)
  have c : ‖x-y‖≤yy x+yy y := by simpa [yy] using norm_sub_le (x-zp 0.127) (y-zp 0.127)
  have e : cDD 0 (yy x)=7.35-4/1.9+4*(1/max 1.9 (yy x)) := by norm_num [cDD,div_eq_mul_inv]
  have l := le_max_left 1.9 (yy x); have r := le_max_right 1.9 (yy x)
  --> l : 1.9 ≤ max 1.9 (yy x);  r : yy x ≤ max 1.9 (yy x)
  generalize max 1.9 (yy x)=m at *
  --> m : ℝ;  e : cDD 0 (yy x) = 7.35 - 4 / 1.9 + 4 * (1 / m);  l : 1.9 ≤ m;  r : yy x ≤ m
  have d : 1/(m+yy y)≤1/‖x-y‖ := one_div_le_one_div_of_le (norm_sub_pos_iff.2 h) (by linarith)
  have z : 0< m := by linarith
  have : (m-1.9)/((1.9+yy y)*(m+yy y))≤(m-1.9)/(1.9*m) := by gcongr <;> linarith
  have : 1/(1.9+yy y)-1/(m+yy y)≤1/1.9-1/m := by convert this using 1 <;> field_simp <;> ring
  linarith
lemma aen {i j : Fin 5} (h : i≠j) : ∀ᵐ x : Config 5, x i≠x j := by
  have := Measure.addHaar_submodule (volume : Measure (Config 5)) (LinearMap.eqLocus (LinearMap.proj i : Config 5 →ₗ[ℝ] Space) (LinearMap.proj j)) fun e => by
    --> e : (LinearMap.proj i).eqLocus (LinearMap.proj j) = ⊤  ⊢ False
    have := Submodule.eq_top_iff'.1 e (Pi.single i (unit 0)); /-> this : Pi.single i (unit 0) ∈ (LinearMap.proj i).eqLocus (LinearMap.proj j) -/ simp [h.symm,unit] at this
  --> this : volume ↑((LinearMap.proj i).eqLocus (LinearMap.proj j)) = 0
  exact measure_eq_zero_iff_ae_notMem.1 this
lemma ion (P : Pw.Facts) {e} (C : ∀ up≤4, Ce 2 4 up e 1) (i : Fin 5) {u : Config 5 → ℝ} (t : Test u) (p : ∀ a b, a≠i → b≠i → a≠b → (a.1<3 ↔ b.1<3) → ∀ x, u (x ∘ Equiv.swap a b)= -u x) : (e-7.85)*(∫ x, u x^2)+(∫ x, Uf (x i)*u x^2)≤En u := by
  have W := sww P (k:=2) (by decide)
  --> W : Weight (sw 2)
  have a := sl4 W C i t p
  --> a : e * ∫ (x : Config 5), u x ^ 2 ≤ ∑ a, ((∫ (x : Config (4 + 1)), gradSqOf (i.succAbove a) u x) / 2 + ∫ (x : Config 5), vv (x (i.succAbove a)) * u x ^ 2) + (∑ a, ∑ b with b ≠ a, ∫ (x : Config 5), 1 / ‖x (i.succAbove a) - x (i.succAbove b)‖ * u x ^ 2) / 2 + ∑ a, ∫ (x : Config 5), sw 2 (x (i.succAbove a)) * u x ^ 2
  have b := coulomb_nucleus_le t i (zp 1.4) 1
  --> b : 2 * 1 * ∫ (x : Config 5), 1 / ‖x i - zp 1.4‖ * u x ^ 2 ≤ (∫ (x : Config 5), gradSqOf i u x) + 1 ^ 2 * ∫ (x : Config 5), u x ^ 2
  have c (a : Fin 4) : ∫ x, (4*(sw 2 (x (i.succAbove a))*u x^2)+Uf (x i)*u x^2)≤∫ x, (4*(1/‖x i-x (i.succAbove a)‖*u x^2)+7.35*u x^2+vv (x i)*u x^2+1/‖x i-zp 1.4‖*u x^2) := by
    refine integral_mono_ae (by fun_prop) (by fun_prop) ((aen (i.succAbove_ne a).symm).mono fun x h => ?_)
    --> x : Config 5;  h : x i ≠ x (i.succAbove a)  ⊢ (fun x => …) x ≤ (fun x => …) x
    have := mul_le_mul_of_nonneg_right (scr P h) (sq_nonneg (u x))
    --> this : (sw 2 (x (i.succAbove a)) + (cDD 0 (yy (x i)) - 7.35) / 4) * u x ^ 2 ≤ 1 / ‖x i - x (i.succAbove a)‖ * u x ^ 2
    simp only [Uf,vv]; /-> ⊢ … + (cDD 0 (yy (x i)) - 10 / ‖x i‖) * u x ^ 2 ≤ … + (-10 / ‖x i‖ - 1 / ‖x i - zp 1.4‖) * u x ^ 2 + 1 / ‖x i - zp 1.4‖ * u x ^ 2 -/ linear_combination 4*this
  have d := sum_le_sum (s:=univ) fun a _ => c a
  --> d : ∑ i_1, ∫ (x : Config 5), 4 * (sw 2 (x (i.succAbove i_1)) * u x ^ 2) + Uf (x i) * u x ^ 2 ≤ ∑ i_1, ∫ (x : Config 5), 4 * (1 / ‖x i - x (i.succAbove i_1)‖ * u x ^ 2) + 7.35 * u x ^ 2 + vv (x i) * u x ^ 2 + 1 / ‖x i - zp 1.4‖ * u x ^ 2
  simp (disch:=fun_prop) only [integral_add,integral_const_mul] at d
  --> d : ∑ x, ((4 * ∫ (a : Config 5), sw 2 (a (i.succAbove x)) * u a ^ 2) + ∫ (a : Config 5), Uf (a i) * u a ^ 2) ≤ ∑ x, ((((4 * ∫ (a : Config 5), 1 / ‖a i - a (i.succAbove x)‖ * u a ^ 2) + 7.35 * ∫ (a : Config 5), u a ^ 2) + ∫ (a : Config 5), vv (a i) * u a ^ 2) + ∫ (a : Config 5), 1 / ‖a i - zp 1.4‖ * u a ^ 2)
  have s (j) : ∫ x, 1/‖x j-x i‖*u x^2=∫ x, 1/‖x i-x j‖*u x^2 := by simp only [norm_sub_rev]
  simp only [En,sum_filter,Fin.sum_univ_succAbove _ i,ne_eq,Fin.succAbove_right_inj,Fin.succAbove_ne,Fin.ne_succAbove,not_true,not_false_iff,if_true,if_false,fun a => s (i.succAbove a),sum_add_distrib,← mul_sum,sum_const,card_univ,Fintype.card_fin,nsmul_eq_mul,Nat.cast_ofNat] at a d ⊢
  --> a : e * ∫ (x : Config 5), u x ^ 2 ≤ (∑ x, (∫ (x_1 : Config (4 + 1)), gradSqOf (i.succAbove x) u x_1) / 2 + ∑ x, ∫ (x_1 : Config 5), vv (x_1 (i.succAbove x)) * u x_1 ^ 2) + (∑ x, ∑ a, if ¬a = x then ∫ (x_1 : Config 5), 1 / ‖x_1 (i.succAbove x) - x_1 (i.succAbove a)‖ * u x_1 ^ 2 else 0) / 2 + …
  --> d : (4 * ∑ i_1, ∫ (a : Config 5), sw 2 (a (i.succAbove i_1)) * u a ^ 2) + 4 * … ≤ ((4 * ∑ i_1, ∫ (a : Config 5), 1 / ‖a i - a (i.succAbove i_1)‖ * u a ^ 2) + 7.35 * (4 * ∫ (a : Config 5), u a ^ 2) + 4 * …) + 4 * …
  --> ⊢ (long)
  linarith
def gf (x : Space) := Gf (‖x‖^2)
def gp (x : Space) := pdp (‖x‖^2)-pdn (‖x‖^2)
@[fun_prop] lemma gfc {n} : ContDiff ℝ n gf := ContDiff.comp (g:=Gf) (by unfold Gf pqp pqn; fun_prop) (contDiff_norm_sq ℝ)
@[fun_prop] lemma gfd : Differentiable ℝ gf := (gfc (n:=1)).differentiable (by simp)
@[fun_prop] lemma gpc : Continuous gp := by unfold gp pdp pdn; /-> ⊢ Continuous fun x => 0 * (‖x‖ ^ 2) ^ 0 + 213448307 / 1000000000 * (‖x‖ ^ 2) ^ 1 + 0 * (‖x‖ ^ 2) ^ 2 + 7418517 / 2500000000 * (‖x‖ ^ 2) ^ 3 + 1961 / 400000000 * (‖x‖ ^ 2) ^ 4 - (64503683 / 2000000000 * (‖x‖ ^ 2) ^ 0 + 0 * (‖x‖ ^ 2) ^ 1 + 481243821 / 10000000000 * (‖x‖ ^ 2) ^ 2 + 0 * (‖x‖ ^ 2) ^ 3 + 0 * (‖x‖ ^ 2) ^ 4) -/ fun_prop
lemma gfg (i : Fin 5) (x : Config 5) : ∑ j, ∑ k, pd (unitOf j k) (fun x => gf (x i)) x^2=4*‖x i‖^2*gp (x i)^2 := by
  have := (Gd _).comp_hasFDerivAt x (hasFDerivAt_apply (𝕜:=ℝ) i x).norm_sq
  --> this : HasFDerivAt (Gf ∘ fun x => ‖x i‖ ^ 2) ((pdp (‖x i‖ ^ 2) - pdn (‖x i‖ ^ 2)) • 2 • (innerSL ℝ) (x i) ∘SL ContinuousLinearMap.proj i) x
  have d (v) : pd v (fun x => gf (x i)) x=gp (x i)*(2*inner ℝ (x i) (v i)) := (congrArg (· v) this.fderiv).trans (by simp [gp])
  simp only [d]; rw [sum_eq_single i (fun j _ h => by simp [unitOf,h.symm]) (by simp)]
  --> ⊢ ∑ x_1, (gp (x i) * (2 * inner ℝ (x i) (unitOf i x_1 i))) ^ 2 = 4 * ‖x i‖ ^ 2 * gp (x i) ^ 2
  simp [unitOf,unit,EuclideanSpace.inner_single_right,EuclideanSpace.norm_sq_eq,Fin.sum_univ_three]; /-> ⊢ (gp (x i) * (2 * (x i).ofLp 0)) ^ 2 + (gp (x i) * (2 * (x i).ofLp 1)) ^ 2 + (gp (x i) * (2 * (x i).ofLp 2)) ^ 2 = 4 * ((x i).ofLp 0 ^ 2 + (x i).ofLp 1 ^ 2 + (x i).ofLp 2 ^ 2) * gp (x i) ^ 2 -/ ring
lemma kin {ψ u r : Config 5 → ℝ} {h : ℝ} (du : Differentiable ℝ u) (dr : Differentiable ℝ r) (e : ψ=fun x => r x*u x) (q : ∀ x, r x*r x=1+h*∑ i, gf (x i)*gf (x i)) (x) : ∑ j, gradSqOf j u x+h*∑ i, ∑ j, gradSqOf j (fun x => gf (x i)*u x) x≤∑ j, gradSqOf j ψ x+h*∑ i, 4*‖x i‖^2*gp (x i)^2*u x^2 := by
  have dg (i) : Differentiable ℝ fun x : Config 5 => gf (x i) := by fun_prop
  have k (v) : pd v u x^2+h*∑ i, pd v (fun x => gf (x i)*u x) x^2≤pd v ψ x^2+h*∑ i, pd v (fun x => gf (x i)) x^2*u x^2 := by
    have a := pdm dr dr v x
    --> a : pd v (fun x => r x * r x) x = pd v r x * r x + r x * pd v r x
    have b : pd v (fun x => r x*r x) x=h*∑ i, pd v (fun x => gf (x i)*gf (x i)) x := by
      simp only [q,pd]; rw [fderiv_const_add,fderiv_const_mul (by fun_prop),fderiv_fun_sum (fun _ _ => by fun_prop)]; /-> ⊢ (h • ∑ i, fderiv ℝ (fun x => gf (x i) * gf (x i)) x) v = h * ∑ i, (fderiv ℝ (fun x => gf (x i) * gf (x i)) x) v -/ simp
    have c := q x
    --> c : r x * r x = 1 + h * ∑ i, gf (x i) * gf (x i)
    simp only [e,pdm dr du,pdm (dg _) du,a,pdm (dg _) (dg _),Fin.sum_univ_five] at b c ⊢
    --> c : r x * r x = 1 + h * (gf (x 0) * gf (x 0) + gf (x 1) * gf (x 1) + gf (x 2) * gf (x 2) + gf (x 3) * gf (x 3) + gf (x 4) * gf (x 4))
    --> ⊢ (long)
    linear_combination sq_nonneg (pd v r x*u x)-u x*pd v u x*b-pd v u x^2*c
  have := sum_le_sum (s:=univ) fun j _ => sum_le_sum (s:=univ) fun l _ => k (unitOf j l)
  --> this : ∑ i, ∑ i_1, (pd (unitOf i i_1) u x ^ 2 + h * ∑ i_2, pd (unitOf i i_1) (fun x => gf (x i_2) * u x) x ^ 2) ≤ ∑ i, ∑ i_1, (pd (unitOf i i_1) ψ x ^ 2 + h * ∑ i_2, pd (unitOf i i_1) (fun x => gf (x i_2)) x ^ 2 * u x ^ 2)
  simp only [← gfg,gradSqOf,Fin.sum_univ_five,Fin.sum_univ_three] at this ⊢; linear_combination this
def VT (x : Config 5) := ∑ i, vv (x i)+(∑ i, ∑ j with j≠i, 1/‖x i-x j‖)/2
@[fun_prop] lemma wVT : Weight VT := by unfold VT; /-> ⊢ Weight fun x => ∑ i, vv (x i) + (∑ i, ∑ j with j ≠ i, 1 / ‖x i - x j‖) / 2 -/ fun_prop
lemma Ene {u : Config 5 → ℝ} (t : Test u) : En u=∫ x, ((∑ j, gradSqOf j u x)/2+VT x*u x^2) := by
  simp only [En,VT,add_mul,div_mul_eq_mul_div _ (2:ℝ),sum_mul,sum_add_distrib,← sum_div]
  --> ⊢ ((∑ i, ∫ (x : Config 5), gradSqOf i u x) / 2 + ∑ x, ∫ (x_1 : Config 5), vv (x_1 x) * u x_1 ^ 2) + (∑ i, ∑ j with j ≠ i, ∫ (x : Config 5), 1 / ‖x i - x j‖ * u x ^ 2) / 2 = ∫ (x : Config 5), (∑ j, gradSqOf j u x) / 2 + (∑ i, vv (x i) * u x ^ 2 + (∑ x_1, ∑ i with i ≠ x_1, 1 / ‖x x_1 - x i‖ * u x ^ 2) / 2)
  simp (disch:=intros; fun_prop) only [integral_add,integral_div,integral_finset_sum,add_assoc]
lemma tail (P : Pw.Facts) {e E : ℝ} (C : ∀ up≤4, Ce 2 4 up e 1) (hE : E≤e-7.85) (G : ∀ u : Config 5 → ℝ, Test u → Pauli 3 u → E*(∫ x, u x^2)≤En u) {m ψ : Config 5 → ℝ} (w : Weight m) {h : ℝ} (hp : 0<h) (mb : ∀ x, h*m x≤0.001) (hE : E≤e-7.851) (ml : ∀ x, m x≤∑ i, (yy (x i)^2+sw 0 (x i)-cL)) (t : Test ψ) (p : Pauli 3 ψ) : h*(∫ x, m x*ψ x^2)≤En ψ-E*∫ x, ψ x^2 := by
  have z (x : Config 5) : 0<1+h*∑ i, gf (x i)^2 := by positivity
  let r (x : Config 5) := √(1+h*∑ i, gf (x i)^2)
  have r0 (x) : r x≠0 := (Real.sqrt_pos.2 (z x)).ne'
  have rs : ContDiff ℝ (⊤:ℕ∞) r := ContDiff.sqrt (by fun_prop) fun x => (z x).ne'
  have r2 (x) : r x^2=_ := Real.sq_sqrt (z x).le
  --> r2 : ∀ (x : Config 5), r x ^ 2 = 1 + h * ∑ i, gf (x i) ^ 2
  obtain ⟨u,tu,pu,eu⟩ : ∃ u, Test u ∧ Pauli 3 u ∧ ψ=fun x => r x*u x := by
    refine ⟨fun x => (r x)⁻¹*ψ x,⟨(rs.inv r0).mul t.smooth,t.compact.mul_left⟩,fun i j a b x => ?_,by simp [r0]⟩
    --> i j : Fin 5;  a : i ≠ j;  b : ↑i < 3 ↔ ↑j < 3;  x : Fin 5 → Space
    --> ⊢ (fun x => (r x)⁻¹ * ψ x) (x ∘ ⇑(Equiv.swap i j)) = -(fun x => (r x)⁻¹ * ψ x) x
    simp only [p i j a b x,r,Function.comp_apply,Equiv.sum_comp (Equiv.swap i j) fun i => gf (x i)^2,mul_neg]
  obtain ⟨v,ev⟩ : ∃ v : Fin 5 → Config 5 → ℝ, ∀ i, (fun x => gf (x i)*u x)=v i := ⟨_,fun _ => rfl⟩
  have tv (i) : Test (v i) := ev i ▸ ⟨ContDiff.mul (by fun_prop) tu.smooth,tu.compact.mul_left⟩
  let f (i) (x) := (∑ j, gradSqOf j (v i) x)/2+VT x*v i x^2-((e-7.85)*v i x^2+Uf (x i)*v i x^2)
  have fi (i) : Integrable (f i) := by have := tv i; simp only [f]; generalize v i=y at this; /-> y : Config 5 → ℝ;  this : Test y  ⊢ Integrable (fun x => (∑ j, gradSqOf j y x) / 2 + VT x * y x ^ 2 - ((e - 7.85) * y x ^ 2 + Uf (x i) * y x ^ 2)) volume -/ fun_prop
  have fp (i) : 0≤∫ x, f i x := by
    have a := ion P C i (tv i) fun a b c d g k x => by simp [← ev,pu a b g k x,Equiv.swap_apply_of_ne_of_ne c.symm d.symm]
    --> a : ((e - 7.85) * ∫ (x : Config 5), v i x ^ 2) + ∫ (x : Config 5), Uf (x i) * v i x ^ 2 ≤ En (v i)
    have := tv i; simp only [f]; generalize v i=y at this a
    --> y : Config 5 → ℝ;  this : Test y
    --> a : ((e - 7.85) * ∫ (x : Config 5), y x ^ 2) + ∫ (x : Config 5), Uf (x i) * y x ^ 2 ≤ En y
    --> ⊢ 0 ≤ ∫ (x : Config 5), (∑ j, gradSqOf j y x) / 2 + VT x * y x ^ 2 - ((e - 7.85) * y x ^ 2 + Uf (x i) * y x ^ 2)
    rw [integral_sub (by fun_prop) (by fun_prop),← Ene this,integral_add (by fun_prop) (by fun_prop),integral_const_mul]; /-> ⊢ 0 ≤ En y - (((e - 7.85) * ∫ (a : Config 5), y a ^ 2) + ∫ (a : Config 5), Uf (a i) * y a ^ 2) -/ linarith
  have si := integrable_finset_sum univ fun i _ => fi i
  --> si : Integrable (fun a => ∑ i, f i a) volume
  have sp : 0≤h*∫ x, ∑ i, f i x := by rw [integral_finset_sum _ fun i _ => fi i]; /-> ⊢ 0 ≤ h * ∑ i, ∫ (a : Config 5), f i a -/ exact mul_nonneg hp.le (sum_nonneg fun i _ => fp i)
  have : ∫ x, h*∑ i, f i x≤∫ x, (((∑ j, gradSqOf j ψ x)/2+VT x*ψ x^2)-E*ψ x^2-h*(m x*ψ x^2)-(((∑ j, gradSqOf j u x)/2+VT x*u x^2)-E*u x^2)) := by
    refine integral_mono (si.const_mul h) (by fun_prop) fun x => ?_
    --> x : Config 5  ⊢ h * ∑ i, f i x ≤ …
    have a := kin (h:=h) tu.differentiable (rs.differentiable (by simp)) eu (by simpa only [sq] using r2) x
    --> a : ∑ j, gradSqOf j u x + h * ∑ i, ∑ j, gradSqOf j (fun x => gf (x i) * u x) x ≤ ∑ j, gradSqOf j ψ x + h * ∑ i, 4 * ‖x i‖ ^ 2 * gp (x i) ^ 2 * u x ^ 2
    have b : m x≤∑ i, (gf (x i)^2*(Uf (x i)+e-7.85-E-h*m x)-2*‖x i‖^2*gp (x i)^2) := (ml x).trans <| sum_le_sum fun i _ => by
      --> i : Fin 5;  x✝ : i ∈ univ
      --> ⊢ yy (x i) ^ 2 + sw 0 (x i) - cL ≤ gf (x i) ^ 2 * (Uf (x i) + e - 7.85 - E - h * m x) - 2 * ‖x i‖ ^ 2 * gp (x i) ^ 2
      have a := pw P (norm_nonneg (x i)) (y:=yy (x i)) (norm_nonneg _) ((abs_norm_sub_norm_le _ _).trans (by rw [sub_sub_cancel]; apply le_of_sq_le_sq _ (by norm_num); /-> ⊢ ‖zp 0.127‖ ^ 2 ≤ 0.127 ^ 2 -/ simp [EuclideanSpace.norm_sq_eq,Fin.sum_univ_three,zp]))
      --> a : yy (x i) ^ 2 + 1 / pw0 (yy (x i) ^ 2) ≤ cL + Gf (‖x i‖ ^ 2) ^ 2 * (cDD 0 (yy (x i)) - 10 / ‖x i‖) - 2 * ‖x i‖ ^ 2 * (pdp (‖x i‖ ^ 2) - pdn (‖x i‖ ^ 2)) ^ 2
      have b := mul_nonneg (sq_nonneg (gf (x i))) (show 0≤e-7.85-E-h*m x by linarith [mb x])
      --> b : 0 ≤ gf (x i) ^ 2 * (e - 7.85 - E - h * m x)
      simp only [sw,zero_add,(Kw P _).1,gf,gp,Uf] at b ⊢; /-> b : 0 ≤ Gf (‖x i‖ ^ 2) ^ 2 * (e - 7.85 - E - h * m x)  ⊢ yy (x i) ^ 2 + 1 / pw0 (yy (x i) ^ 2) - cL ≤ Gf (‖x i‖ ^ 2) ^ 2 * (cDD 0 (yy (x i)) - 10 / ‖x i‖ + e - 7.85 - E - h * m x) - 2 * ‖x i‖ ^ 2 * (pdp (‖x i‖ ^ 2) - pdn (‖x i‖ ^ 2)) ^ 2 -/ linarith
    have c := mul_le_mul_of_nonneg_left b (show 0≤h*u x^2 by positivity)
    --> c : h * u x ^ 2 * m x ≤ h * u x ^ 2 * ∑ i, (gf (x i) ^ 2 * (Uf (x i) + e - 7.85 - E - h * m x) - 2 * ‖x i‖ ^ 2 * gp (x i) ^ 2)
    have d : ψ x^2=r x^2*u x^2 := by rw [eu]; /-> ⊢ (fun x => r x * u x) x ^ 2 = r x ^ 2 * u x ^ 2 -/ ring
    simp only [f,← ev,d,r2,Fin.sum_univ_five] at a c ⊢; linear_combination a/2+c
  simp (disch:=fun_prop) only [integral_sub,integral_const_mul,← Ene t,← Ene tu] at this; /-> this : h * ∫ (a : Config 5), ∑ i, f i a ≤ ((En ψ - E * ∫ (a : Config 5), ψ a ^ 2) - h * ∫ (a : Config 5), m a * ψ a ^ 2) - (En u - E * ∫ (a : Config 5), u a ^ 2) -/ linarith [G u tu pu]
end X
end
end

-- Module Fin1
section
noncomputable section
namespace X
open QM Finset Numerics MeasureTheory
def nv : List (ℝ × Space) := [(10,0),(1,zp 1.4)]
lemma nue : nuclei=nv.map fun n => (n.1,n.2+ -zp 0.127) := by
  simp [nuclei,nv]; /-> ⊢ !₂[0, 0, -0.127] = -zp 0.127 ∧ !₂[0, 0, 1.273] = zp 1.4 + -zp 0.127 -/ constructor <;> ext i <;> fin_cases i <;> norm_num [zp]
lemma gre : (molecule 5 3 nuclei).groundEnergy=(molecule 5 3 nv).groundEnergy := by
  rw [nue]; /-> ⊢ (molecule 5 3 (List.map (fun n => (n.1, n.2 + -zp 0.127)) nv)).groundEnergy = (molecule 5 3 nv).groundEnergy -/ exact groundEnergy_rigid (Q:=.refl ℝ Space) (a:= -zp 0.127) 5 3 nv
lemma ene {u : Config 5 → ℝ} (t : Test u) : (molecule 5 3 nv).energy u=En u+nuclearRepulsion nv*∫ x, u x^2 := by
  rw [Ene t,← integral_const_mul,← integral_add (by fun_prop) (by fun_prop),Particles.energy]; congr 1; ext x
  --> x : Fin 5 → Space
  --> ⊢ kinetic (molecule 5 3 nv).mass u x + (molecule 5 3 nv).potential x * u x ^ 2 = (∑ j, gradSqOf j u x) / 2 + VT x * u x ^ 2 + nuclearRepulsion nv * u x ^ 2
  have : coulomb nv x=VT x := by
    simp only [coulomb,VT,← filter_gt_eq_Iio,sum_filter,Fin.sum_univ_five]
    simp [nv,vv,norm_sub_rev]; ring
  simp only [molecule,this,kinetic,gradSqOf,pd,unitOf,unit,← sum_div]; /-> ⊢ (∑ i, ∑ i_1, (fderiv ℝ u x) (Pi.single i (EuclideanSpace.single i_1 1)) ^ 2) / (2 * 1) + (VT x + nuclearRepulsion nv) * u x ^ 2 = (∑ j, ∑ k, (fderiv ℝ u x) (Pi.single j (EuclideanSpace.single k 1)) ^ 2) / 2 + VT x * u x ^ 2 + nuclearRepulsion nv * u x ^ 2 -/ ring
lemma shift {ψ} (h : (molecule 5 3 nuclei).IsState ψ) : ∃ u : Config 5 → ℝ, Test u ∧ Pauli 3 u ∧ ∫ x, u x^2=1 ∧ (molecule 5 3 nuclei).energy ψ=(molecule 5 3 nv).energy u ∧ ∀ f : ℝ → ℝ, mean (fun x => f (∑ i, ‖x i‖^2)) ψ=∫ x, f (∑ i, yy (x i)^2)*u x^2 := by
  let c : Config 5 := fun _ => zp 0.127
  refine ⟨fun x => ψ (x-c),⟨h.1.comp (by fun_prop),h.2.1.comp_homeomorph (Homeomorph.subRight c)⟩,fun i j a b x => h.2.2.1 i j a b (x-c),(integral_sub_right_eq_self (ψ ·^2) c).trans h.2.2.2,?_,fun f => (integral_sub_right_eq_self _ c).symm⟩
  --> ⊢ (molecule 5 3 nuclei).energy ψ = (molecule 5 3 nv).energy fun x => ψ (x - c)
  refine (integral_sub_right_eq_self _ c).symm.trans (congrArg _ (funext fun x => ?_))
  --> x : Config 5
  --> ⊢ kinetic (molecule 5 3 nuclei).mass ψ (x - c) + (molecule 5 3 nuclei).potential (x - c) * ψ (x - c) ^ 2 = kinetic (molecule 5 3 nv).mass (fun x => ψ (x - c)) x + (molecule 5 3 nv).potential x * (fun x => ψ (x - c)) x ^ 2
  simp [molecule,kinetic,fderiv_comp_sub,nue,nv,coulomb,nuclearRepulsion,c,← sub_eq_add_neg,show -zp 0.127-(zp 1.4-zp 0.127)= -zp 1.4 by abel]
lemma fin (P : Pw.Facts) {a b e l k U lo hi : ℝ} (A : Ce 0 5 3 a l) (B : Ce 1 5 3 b k) (C : ∀ up≤4, Ce 2 4 up e 1) (T : (molecule 5 3 nv).groundEnergy<U+nuclearRepulsion nv) (hl : 0<l) (hk : 0<k) (he : U≤e-7.851) (h1 : k*(lo+6.25)≤b-U) (h2 : l*(5*cL+0.00001-hi)≤a-U) : lo≤quantity ∧ quantity≤hi := by
  have R : Regular (molecule 5 3 nuclei) := regular_molecule ..
  have S : Regular (molecule 5 3 nv) := regular_molecule ..
  have ev : ∀ᶠ L : ℝ in Filter.atTop, (molecule 5 3 nuclei).groundValue (mean fun x => max (-L) (min L (∑ i, ‖x i‖^2))) ∈ Set.Icc lo hi := by
    filter_upwards [Filter.eventually_ge_atTop 5000] with L hL
    --> L : ℝ;  hL : 5000 ≤ L
    obtain ⟨h,hp,hh⟩ : ∃ h : ℝ, 0<h ∧ h*(2*L)=0.001 := ⟨0.001/(2*L),by positivity,by field_simp⟩
    refine R.groundValue_mem (eventually_nearGround.2 ⟨min (h*0.00001) _,lt_min (by positivity) (sub_pos.2 T),fun ψ s q => ?_⟩)
    --> ψ : (Fin 5 → Space) → ℝ;  s : (molecule 5 3 nuclei).IsState ψ
    --> q : (molecule 5 3 nuclei).energy ψ ≤ (molecule 5 3 nuclei).groundEnergy + min (h * 1e-5) (U + nuclearRepulsion nv - (molecule 5 3 nv).groundEnergy)
    --> ⊢ mean (fun x => max (-L) (min L (∑ i, ‖x i‖ ^ 2))) ψ ∈ Set.Icc lo hi
    obtain ⟨u,t,p,n,en,me⟩ := shift s
    --> u : Config 5 → ℝ;  t : Test u;  p : Pauli 3 u;  n : ∫ (x : Config 5), u x ^ 2 = 1
    --> en : (molecule 5 3 nuclei).energy ψ = (molecule 5 3 nv).energy u
    --> me : ∀ (f : ℝ → ℝ), mean (fun x => f (∑ i, ‖x i‖ ^ 2)) ψ = ∫ (x : Config 5), f (∑ i, yy (x i) ^ 2) * u x ^ 2
    rw [en,ene t,n,gre,← sub_le_iff_le_add',le_min_iff] at q
    --> q : En u + nuclearRepulsion nv * 1 - (molecule 5 3 nv).groundEnergy ≤ h * 1e-5 ∧ En u + nuclearRepulsion nv * 1 - (molecule 5 3 nv).groundEnergy ≤ U + nuclearRepulsion nv - (molecule 5 3 nv).groundEnergy
    rw [me fun t => max (-L) (min L t)]
    --> ⊢ ∫ (x : Config 5), max (-L) (min L (∑ i, yy (x i) ^ 2)) * u x ^ 2 ∈ Set.Icc lo hi
    obtain ⟨f,ef⟩ : ∃ f : Config 5 → ℝ, ∀ x, max (-L) (min L (∑ i, yy (x i)^2))=f x := ⟨_,fun _ => rfl⟩
    have fe (x) : f x=min L (∑ i, yy (x i)^2) := by rw [← ef]; /-> ⊢ max (-L) (min L (∑ i, yy (x i) ^ 2)) = min L (∑ i, yy (x i) ^ 2) -/ exact max_eq_right (le_trans (b:=0) (by linarith) (by positivity))
    have fl (x) : f x≤L ∧ f x≤∑ i, yy (x i)^2 := le_min_iff.1 (fe x).le
    have wf : Weight f := Weight.mono (g:=fun _ => L) (by fun_prop) (Continuous.aestronglyMeasurable (by rw [funext fe]; unfold yy; fun_prop)) fun x => by rw [abs_of_nonneg (by rw [fe]; positivity)]; /-> x : Config 5  ⊢ f x ≤ L -/ exact (fl x).1
    have w0 := sww P (k:=0) (by decide); have w1 := sww P (k:=1) (by decide)
    --> w0 : Weight (sw 0);  w1 : Weight (sw 1)
    have sb (k) (h : k<3) (x : Config 5) : ∑ i, sw k (x i)≤5000 := (sum_le_sum fun i _ => (swb P h (x i)).2).trans (by norm_num)
    have a := A u t p; have b := B u t p; rw [n] at a b
    --> A : Ce 0 5 3 a✝ l;  B : Ce 1 5 3 b✝ k;  h1 : k * (lo + 6.25) ≤ b✝ - U
    --> h2 : l * (5 * cL + 1e-5 - hi) ≤ a✝ - U
    --> a : a✝ * 1 ≤ En u + l * ∑ i, ∫ (x : Config 5), sw 0 (x i) * u x ^ 2
    --> b : b✝ * 1 ≤ En u + k * ∑ i, ∫ (x : Config 5), sw 1 (x i) * u x ^ 2
    simp only [ef]; constructor
    --> ⊢ lo ≤ ∫ (x : Config 5), f x * u x ^ 2
    · have : ∫ x, (∑ i, sw 1 (x i))*u x^2≤∫ x, (f x+6.25)*u x^2 := integral_mono (by fun_prop) (by fun_prop) fun x => mul_le_mul_of_nonneg_right (by
        --> x : Config 5  ⊢ ∑ i, sw 1 (x i) ≤ f x + 6.25
        have := sum_le_sum (s:=univ) fun i _ => sw1 P (x i)
        --> this : ∑ i, sw 1 (x i) ≤ ∑ i, (yy (x i) ^ 2 + 1.25)
        norm_num [sum_add_distrib] at this
        --> this : ∑ i, sw 1 (x i) ≤ ∑ x_1, yy (x x_1) ^ 2 + 25 / 4
        rw [fe,← sub_le_iff_le_add]; apply le_min <;> linarith [sb 1 (by decide) x]) (sq_nonneg _)
      simp only [sum_mul,add_mul] at this
      --> this : ∫ (x : Config 5), ∑ i, sw 1 (x i) * u x ^ 2 ≤ ∫ (x : Config 5), f x * u x ^ 2 + 6.25 * u x ^ 2
      rw [integral_finset_sum _ (fun _ _ => by fun_prop),integral_add (by fun_prop) (by fun_prop),integral_const_mul,n] at this
      --> this : ∑ i, ∫ (a : Config 5), sw 1 (a i) * u a ^ 2 ≤ (∫ (a : Config 5), f a * u a ^ 2) + 6.25 * 1
      apply le_of_mul_le_mul_left _ hk; /-> ⊢ k * lo ≤ k * ∫ (x : Config 5), f x * u x ^ 2 -/ linarith [mul_le_mul_of_nonneg_left this hk.le]
    --> ⊢ ∫ (x : Config 5), f x * u x ^ 2 ≤ hi
    · have := tail P (E:=(molecule 5 3 nv).groundEnergy-nuclearRepulsion nv) C (by linarith) (fun u t p => by have := S.le_groundEnergy_iff.1 le_rfl u t p; rw [ene t] at this; linarith) (m:=fun x => f x+∑ i, sw 0 (x i)-5*cL) (by fun_prop) hp (fun x => by rw [← hh]; gcongr; unfold cL; linarith [fl x,sb 0 (by decide) x]) (by linarith) (fun x => by have := (fl x).2; simp only [Fin.sum_univ_five] at this ⊢; linarith) t p
      --> this : h * ∫ (x : Config 5), (f x + ∑ i, sw 0 (x i) - 5 * cL) * u x ^ 2 ≤ En u - ((molecule 5 3 nv).groundEnergy - nuclearRepulsion nv) * ∫ (x : Config 5), u x ^ 2
      rw [n] at this
      --> this : … ≤ En u - … * 1
      replace this := le_of_mul_le_mul_left (this.trans (show _≤h*0.00001 by linarith)) hp
      --> this : ∫ (x : Config 5), (f x + ∑ i, sw 0 (x i) - 5 * cL) * u x ^ 2 ≤ 1e-5
      simp only [sub_mul,sum_mul,add_mul] at this
      --> this : ∫ (x : Config 5), f x * u x ^ 2 + ∑ i, sw 0 (x i) * u x ^ 2 - 5 * cL * u x ^ 2 ≤ 1e-5
      rw [integral_sub (by fun_prop) (by fun_prop),integral_add (by fun_prop) (by fun_prop),integral_finset_sum _ (fun _ _ => by fun_prop),integral_const_mul,n] at this
      --> this : ((∫ (a : Config 5), f a * u a ^ 2) + ∑ i, ∫ (a : Config 5), sw 0 (a i) * u a ^ 2) - 5 * cL * 1 ≤ 1e-5
      apply le_of_mul_le_mul_left _ hl; /-> ⊢ l * ∫ (x : Config 5), f x * u x ^ 2 ≤ l * hi -/ linarith [mul_le_mul_of_nonneg_left this hl.le]
  have x := ev.mono fun _ h => h.1; have y := ev.mono fun _ h => h.2
  --> x : ∀ᶠ (x : ℝ) in Filter.atTop, lo ≤ (molecule 5 3 nuclei).groundValue (mean fun x_1 => max (-x) (min x (∑ i, ‖x_1 i‖ ^ 2)))
  --> y : ∀ᶠ (x : ℝ) in Filter.atTop, (molecule 5 3 nuclei).groundValue (mean fun x_1 => max (-x) (min x (∑ i, ‖x_1 i‖ ^ 2))) ≤ hi
  exact ⟨Filter.le_liminf_of_le (Filter.isCoboundedUnder_ge_of_eventually_le _ y) x,Filter.liminf_le_of_frequently_le y.frequently ⟨lo,x⟩⟩
end X
end
end

-- Module Eri
def Eri.Facts : Prop :=
  (∀ «p» : ℕ, «p» < (80 : ℕ) → (∀ «q» : ℕ, «q» < (80 : ℕ) → (((Numerics.«mp» «p» «q») < (325 : ℕ)) ∧ (((Numerics.«sp» «p» «q») < (253 : ℕ)) ∧ ((((Numerics.«yl» (Numerics.«m1» (Numerics.«mp» «p» «q»))) + (Numerics.«yl» (Numerics.«m2» (Numerics.«mp» «p» «q»)))) = … (the rest restates the numerics in Lean)
section
noncomputable section
namespace X
open QM Finset Numerics MeasureTheory
def EI (s) := range (sn (s1 s)) ×ˢ range (sn (s2 s))
def ec (m s) (i : ((_:ℕ)×(_:ℕ)×ℕ)×ℕ×ℕ) := AH m i.1.1 i.1.2.1 i.1.2.2*(if bad (sl s) i.1.1=0 then rc s i.1.1 i.2.1 i.2.2 else 0)
def den (m s x) := ∑ i ∈ TI 9 ×ˢ EI s, ec m s i*HT (xp i.2.1+xp i.2.2) i.1 x
variable (F : Bas.Facts) (G : Eri.Facts)
include F G
lemma EIp {s e} (h : s<253) (g : e ∈ EI s) : 0<xp e.1+xp e.2 := by
  have := G.2.2.1 s h; simp [EI] at g; /-> this : sn (s1 s) < 30 ∧ sn (s2 s) < 30;  g : e.1 < sn (s1 s) ∧ e.2 < sn (s2 s) -/ exact add_pos (F.1 _ (by omega)) (F.1 _ (by omega))
lemma YYe {m p} (h : m<325) (hp : 0<p) (x) : YY (m1 m) x*YY (m2 m) x*ga p x = ∑ t ∈ TI 9, AH m t.1 t.2.1 t.2.2*(HT p t x/√p^(yl (m1 m)+yl (m2 m)+t.1)) := by
  obtain ⟨a,b,c⟩ := G.2.1 m h
  --> a : m1 m < 49;  b : m2 m < 49;  c : yl (m1 m) + yl (m2 m) < 9
  rw [YY,YY,sum_mul_sum]; simp only [AH,sum_mul]
  --> ⊢ ∑ x_1 ∈ range (yn (m1 m)), ∑ i ∈ range (yn (m2 m)), yc (m1 m) x_1 * mo (yi (m1 m) x_1) (yj (m1 m) x_1) (yk (m1 m) x_1) x * (yc (m2 m) i * mo (yi (m2 m) i) (yj (m2 m) i) (yk (m2 m) i) x) * ga p x = ∑ t ∈ TI 9, ∑ x_1 ∈ range (yn (m1 m)), ∑ i ∈ range (yn (m2 m)), yc (m1 m) x_1 * yc (m2 m) i * hcc (yi (m1 m) x_1 + yi (m2 m) i) (yj (m1 m) x_1 + yj (m2 m) i) (yk (m1 m) x_1 + yk (m2 m) i) t.fst t.snd.fst t.snd.snd * …
  rw [sum_comm (s:=TI 9)]; refine sum_congr rfl fun t ht => ?_
  --> t : ℕ;  ht : t ∈ range (yn (m1 m))
  --> ⊢ ∑ i ∈ range (yn (m2 m)), yc (m1 m) t * mo (yi (m1 m) t) (yj (m1 m) t) (yk (m1 m) t) x * … * ga p x = ∑ x_1 ∈ TI 9, ∑ i ∈ range (yn (m2 m)), yc (m1 m) t * yc (m2 m) i * hcc (yi (m1 m) t + yi (m2 m) i) (yj (m1 m) t + yj (m2 m) i) (yk (m1 m) t + yk (m2 m) i) x_1.fst x_1.snd.fst x_1.snd.snd * (HT p x_1 x / √p ^ (yl (m1 m) + yl (m2 m) + x_1.fst))
  rw [sum_comm (s:=TI 9)]; refine sum_congr rfl fun u hu => ?_
  --> u : ℕ;  hu : u ∈ range (yn (m2 m))
  --> ⊢ … * (yc (m2 m) u * mo (yi (m2 m) u) (yj (m2 m) u) (yk (m2 m) u) x) * ga p x = ∑ x_1 ∈ TI 9, yc (m1 m) t * yc (m2 m) u * hcc (yi (m1 m) t + yi (m2 m) u) (yj (m1 m) t + yj (m2 m) u) (yk (m1 m) t + yk (m2 m) u) x_1.fst x_1.snd.fst x_1.snd.snd * …
  have := (F.2.1 _ a).2 t (mem_range.1 ht); have := (F.2.1 _ b).2 u (mem_range.1 hu)
  --> this✝ : yi (m1 m) t + yj (m1 m) t + yk (m1 m) t = yl (m1 m)
  --> this : yi (m2 m) u + yj (m2 m) u + yk (m2 m) u = yl (m2 m)
  have e : yi (m1 m) t+yi (m2 m) u+(yj (m1 m) t+yj (m2 m) u)+(yk (m1 m) t+yk (m2 m) u) = yl (m1 m)+yl (m2 m) := by omega
  have := congrArg (yc (m1 m) t*yc (m2 m) u*·) (moe hp (e.trans_lt c) x)
  --> this : yc (m1 m) t * yc (m2 m) u * (mo (yi (m1 m) t + yi (m2 m) u) (yj (m1 m) t + yj (m2 m) u) (yk (m1 m) t + yk (m2 m) u) x * ga p x) = yc (m1 m) t * yc (m2 m) u * ∑ t_1 ∈ TI 9, hcc (yi (m1 m) t + yi (m2 m) u) (yj (m1 m) t + yj (m2 m) u) (yk (m1 m) t + yk (m2 m) u) t_1.fst t_1.snd.fst t_1.snd.snd / √p ^ (yi (m1 m) t + yi (m2 m) u + (yj (m1 m) t + yj (m2 m) u) + (yk (m1 m) t + yk (m2 m) u) + t_1.fst) * HT p t_1 x
  simp only [e,mul_sum] at this
  --> this : … = ∑ i ∈ TI 9, yc (m1 m) t * yc (m2 m) u * (hcc (yi (m1 m) t + yi (m2 m) u) (yj (m1 m) t + yj (m2 m) u) (yk (m1 m) t + yk (m2 m) u) i.fst i.snd.fst i.snd.snd / √p ^ (yl (m1 m) + yl (m2 m) + i.fst) * HT p i x)
  exact Eq.trans (by unfold mo; ring) (this.trans (sum_congr rfl fun _ _ => by ring))
lemma dene {p q} (hp : p<80) (hq : q<80) (x) : chi p x*chi q x = onr p*onr q*den (mp p q) (sp p q) x := by
  obtain ⟨a,b,c,d,e⟩ := G.1 p hp q hq
  --> a : mp p q < 325;  b : sp p q < 253;  c : yl (m1 (mp p q)) + yl (m2 (mp p q)) = sl (sp p q)
  --> d : m1 (mp p q) = om p ∧ m2 (mp p q) = om q ∨ m1 (mp p q) = om q ∧ m2 (mp p q) = om p
  --> e : s1 (sp p q) = os p ∧ s2 (sp p q) = os q ∨ s1 (sp p q) = os q ∧ s2 (sp p q) = os p
  generalize mp p q = m at *; generalize sp p q = s at *
  --> m : ℕ;  a : m < 325;  d : m1 m = om p ∧ m2 m = om q ∨ m1 m = om q ∧ m2 m = om p;  s : ℕ;  b : s < 253
  --> e : s1 s = os p ∧ s2 s = os q ∨ s1 s = os q ∧ s2 s = os p;  c : yl (m1 m) + yl (m2 m) = sl s
  --> ⊢ chi p x * chi q x = onr p * onr q * den m s x
  let R (s) := ∑ e ∈ range (sn s), oc s e*ga (xp e) x
  have h (p) : chi p x = onr p*YY (om p) x*R (os p) := by simp only [R,mul_sum]; /-> ⊢ chi p x = ∑ i ∈ range (sn (os p)), onr p * YY (om p) x * (oc (os p) i * ga (xp i) x) -/ exact sum_congr rfl fun _ _ => by ring
  have : den m s x = R (s1 s)*R (s2 s)*(YY (m1 m) x*YY (m2 m) x) := by
    rw [den,sum_product_right]; simp only [R]; rw [sum_mul_sum,← sum_product' (range _),sum_mul]
    --> ⊢ ∑ x_1 ∈ EI s, ∑ x_2 ∈ TI 9, ec m s (x_2, x_1) * HT (xp x_1.1 + xp x_1.2) x_2 x = ∑ i ∈ range (sn (s1 s)) ×ˢ range (sn (s2 s)), oc (s1 s) i.1 * ga (xp i.1) x * (oc (s2 s) i.2 * ga (xp i.2) x) * (YY (m1 m) x * YY (m2 m) x)
    refine sum_congr rfl fun i hi => ?_
    --> i : ℕ × ℕ;  hi : i ∈ range (sn (s1 s)) ×ˢ range (sn (s2 s))
    --> ⊢ ∑ x_1 ∈ TI 9, ec m s (x_1, i) * HT (xp i.1 + xp i.2) x_1 x = …
    trans oc (s1 s) i.1*oc (s2 s) i.2*(YY (m1 m) x*YY (m2 m) x*ga (xp i.1+xp i.2) x)
    swap; rw [gaa]; /-> ⊢ oc (s1 s) i.1 * oc (s2 s) i.2 * (YY (m1 m) x * YY (m2 m) x * (ga (xp i.1) x * ga (xp i.2) x)) = … -/ ring
    --> ⊢ … = oc (s1 s) i.1 * oc (s2 s) i.2 * (YY (m1 m) x * YY (m2 m) x * ga (xp i.1 + xp i.2) x)
    rw [YYe F G a (EIp F G b hi),mul_sum,c]; refine sum_congr rfl fun t ht => ?_
    --> t : (_ : ℕ) × (_ : ℕ) × ℕ;  ht : t ∈ TI 9
    --> ⊢ ec m s (t, i) * HT (xp i.1 + xp i.2) t x = oc (s1 s) i.1 * oc (s2 s) i.2 * (AH m t.fst t.snd.fst t.snd.snd * (HT (xp i.1 + xp i.2) t x / √(xp i.1 + xp i.2) ^ (sl s + t.fst)))
    simp only [TI,mem_sigma,mem_range] at ht
    --> ht : t.fst < 9 ∧ t.snd.fst < t.fst + 1 ∧ t.snd.snd < t.fst - t.snd.fst + 1
    rcases G.2.2.2.1 m a _ ht.1 _ ht.2.1 _ ht.2.2 with z|z
    --> z : bad (yl (m1 m) + yl (m2 m)) t.fst = 0
    · rw [c] at z; simp only [ec,z,if_true,rc,spw]; /-> z : bad (sl s) t.fst = 0  ⊢ AH m t.fst t.snd.fst t.snd.snd * (oc (s1 s) i.1 * oc (s2 s) i.2 / √(xp i.1 + xp i.2) ^ (sl s + t.fst)) * HT (xp i.1 + xp i.2) t x = … -/ ring
    --> z : AH m t.fst t.snd.fst t.snd.snd = 0
    · simp [ec,z]
  rw [this,h,h]; /-> ⊢ onr p * YY (om p) x * R (os p) * (onr q * YY (om q) x * R (os q)) = onr p * onr q * (R (s1 s) * R (s2 s) * (YY (m1 m) x * YY (m2 m) x)) -/ rcases d with d|d <;> rcases e with e|e <;> rw [d.1,d.2,e.1,e.2] <;> ring
lemma ER0e {s t} (hs : s<253) (ht : t<253) (k m o) : JJ k (den m s) (den o t) = ER0 k m s o t := by
  unfold JJ den
  --> ⊢ ∫ (x : Space) (y : Space), ((∑ i ∈ TI 9 ×ˢ EI s, ec m s i * HT (xp i.2.1 + xp i.2.2) i.1 x) * ∑ i ∈ TI 9 ×ˢ EI t, ec o t i * HT (xp i.2.1 + xp i.2.2) i.1 y) * KK k (x - y) = ER0 k m s o t
  rw [interaction_sum_sum (wK k)]
  rotate_left
  --> ⊢ ∀ i ∈ TI 9 ×ˢ EI s, Rapid (HT (xp i.2.1 + xp i.2.2) i.1)
  · exact fun i h => rHG (EIp F G hs (mem_product.1 h).2) _ _ _
  --> ⊢ ∀ j ∈ TI 9 ×ˢ EI t, Rapid (HT (xp j.2.1 + xp j.2.2) j.1)
  · exact fun i h => rHG (EIp F G ht (mem_product.1 h).2) _ _ _
  --> ⊢ ∑ i ∈ TI 9 ×ˢ EI s, ec m s i * ∑ j ∈ TI 9 ×ˢ EI t, ec o t j * ∫ (x : Space) (y : Space), HT (xp i.2.1 + xp i.2.2) i.1 x * HT (xp j.2.1 + xp j.2.2) j.1 y * KK k (x - y) = ER0 k m s o t
  refine (sum_congr rfl fun i h => congrArg (ec m s i*·) (sum_congr rfl fun j g => congrArg (ec o t j*·) (JH (EIp F G hs (mem_product.1 h).2) (EIp F G ht (mem_product.1 g).2) (mem_product.1 h).1 (mem_product.1 g).1 k))).trans ?_
  --> ⊢ ∑ i ∈ TI 9 ×ˢ EI s, ec m s i * ∑ j ∈ TI 9 ×ˢ EI t, ec o t j * (rk0 k (xp i.2.1 + xp i.2.2) (xp j.2.1 + xp j.2.2) i.1.fst j.1.fst * hk k (i.1.snd.fst + j.1.snd.fst) (i.1.snd.snd + j.1.snd.snd) (i.1.fst - i.1.snd.fst - i.1.snd.snd + (j.1.fst - j.1.snd.fst - j.1.snd.snd))) = ER0 k m s o t
  simp only [sum_product,TI,EI,sum_sigma,ec,ER0]
  refine sum_congr rfl fun n _ => ?_
  --> n : ℕ;  x✝ : n ∈ range 9  ⊢ (long)
  by_cases h : bad (sl s) n=0
  swap; /-> h : ¬bad (sl s) n = 0  ⊢ (long) -/ simp [h]
  --> h : bad (sl s) n = 0  ⊢ (long)
  simp only [h,if_true,mul_sum (range 9),sum_comm (t:=range 9)]
  refine sum_congr rfl fun j _ => ?_
  --> j : ℕ;  x✝ : j ∈ range 9  ⊢ (long)
  by_cases g : bad (sl t) j=0
  swap; /-> g : ¬bad (sl t) j = 0  ⊢ (long) -/ simp [g,Rad,Ra1]
  --> g : bad (sl t) j = 0  ⊢ (long)
  simp only [Ang,sum_mul]
  iterate 2 refine sum_congr rfl fun _ _ => ?_
  --> x✝² : x✝³ ∈ range (n + 1);  x✝ : x✝¹ ∈ range (n - x✝³ + 1)  ⊢ (long)
  simp only [Rad,h,g,if_true,mul_sum]
  iterate 2 refine sum_congr rfl fun _ _ => ?_
  --> x✝⁶ : x✝⁷ ∈ range (n + 1);  x✝⁴ : x✝⁵ ∈ range (n - x✝⁷ + 1);  x✝² : x✝³ ∈ range (sn (s1 s))
  --> x✝ : x✝¹ ∈ range (sn (s2 s))
  --> ⊢ ∑ x ∈ range (j + 1), ∑ x_1 ∈ range (j - x + 1), ∑ x_2 ∈ range (sn (s1 t)), ∑ i ∈ range (sn (s2 t)), AH m n x✝⁷ x✝⁵ * rc s n x✝³ x✝¹ * (AH o j x x_1 * rc t j x_2 i * (rk0 k (xp x✝³ + xp x✝¹) (xp x_2 + xp i) n j * hk k (x✝⁷ + x) (x✝⁵ + x_1) (n - x✝⁷ - x✝⁵ + (j - x - x_1)))) = AH m n x✝⁷ x✝⁵ * An1 k o j n x✝⁷ x✝⁵ * (rc s n x✝³ x✝¹ * Ra1 k t n j x✝³ x✝¹)
  simp only [An1,mul_sum,sum_mul]
  --> ⊢ … = ∑ x ∈ range (j + 1), ∑ i ∈ range (j - x + 1), AH m n x✝⁷ x✝⁵ * (AH o j x i * hk k (x✝⁷ + x) (x✝⁵ + i) (n - x✝⁷ - x✝⁵ + (j - x - i))) * …
  iterate 2 refine sum_congr rfl fun _ _ => ?_
  --> x✝¹⁰ : x✝¹¹ ∈ range (n + 1);  x✝⁸ : x✝⁹ ∈ range (n - x✝¹¹ + 1);  x✝⁶ : x✝⁷ ∈ range (sn (s1 s))
  --> x✝⁴ : x✝⁵ ∈ range (sn (s2 s));  x✝² : x✝³ ∈ range (j + 1);  x✝ : x✝¹ ∈ range (j - x✝³ + 1)
  --> ⊢ ∑ x ∈ range (sn (s1 t)), ∑ i ∈ range (sn (s2 t)), AH m n x✝¹¹ x✝⁹ * rc s n x✝⁷ x✝⁵ * (AH o j x✝³ x✝¹ * rc t j x i * (rk0 k (xp x✝⁷ + xp x✝⁵) (xp x + xp i) n j * hk k (x✝¹¹ + x✝³) (x✝⁹ + x✝¹) (n - x✝¹¹ - x✝⁹ + (j - x✝³ - x✝¹)))) = AH m n x✝¹¹ x✝⁹ * (AH o j x✝³ x✝¹ * hk k (x✝¹¹ + x✝³) (x✝⁹ + x✝¹) (n - x✝¹¹ - x✝⁹ + (j - x✝³ - x✝¹))) * (rc s n x✝⁷ x✝⁵ * Ra1 k t n j x✝⁷ x✝⁵)
  simp only [Ra1,g,if_true,mul_sum]
  --> ⊢ … = ∑ x ∈ range (sn (s1 t)), ∑ i ∈ range (sn (s2 t)), … * (rc s n x✝⁷ x✝⁵ * ((-1) ^ j * (rc t j x i * rkt k (n + j) x✝⁷ x✝⁵ x i)))
  iterate 2 refine sum_congr rfl fun _ _ => ?_
  --> x✝¹⁴ : x✝¹⁵ ∈ range (n + 1);  x✝¹² : x✝¹³ ∈ range (n - x✝¹⁵ + 1);  x✝¹⁰ : x✝¹¹ ∈ range (sn (s1 s))
  --> x✝⁸ : x✝⁹ ∈ range (sn (s2 s));  x✝⁶ : x✝⁷ ∈ range (j + 1);  x✝⁴ : x✝⁵ ∈ range (j - x✝⁷ + 1)
  --> x✝² : x✝³ ∈ range (sn (s1 t));  x✝ : x✝¹ ∈ range (sn (s2 t))
  --> ⊢ AH m n x✝¹⁵ x✝¹³ * rc s n x✝¹¹ x✝⁹ * (AH o j x✝⁷ x✝⁵ * rc t j x✝³ x✝¹ * (rk0 k (xp x✝¹¹ + xp x✝⁹) (xp x✝³ + xp x✝¹) n j * hk k (x✝¹⁵ + x✝⁷) (x✝¹³ + x✝⁵) (n - x✝¹⁵ - x✝¹³ + (j - x✝⁷ - x✝⁵)))) = AH m n x✝¹⁵ x✝¹³ * (AH o j x✝⁷ x✝⁵ * hk k (x✝¹⁵ + x✝⁷) (x✝¹³ + x✝⁵) (n - x✝¹⁵ - x✝¹³ + (j - x✝⁷ - x✝⁵))) * (rc s n x✝¹¹ x✝⁹ * ((-1) ^ j * (rc t j x✝³ x✝¹ * rkt k (n + j) x✝¹¹ x✝⁹ x✝³ x✝¹)))
  simp only [rkt,rk0]; ring
omit F G in
@[fun_prop] lemma wK2 (k) : Weight fun y : Config 2 => KK k (y 0-y 1) := by unfold KK; split_ifs <;> fun_prop (disch:=decide)
lemma ERj {p q r t} (hp : p<80) (hq : q<80) (hr : r<80) (ht : t<80) (k) : ∫ x, ∫ y, chi p x*chi q x*(chi r y*chi t y)*KK k (x-y) = ER k p q r t := by
  rw [ER,← ER0e F G (G.1 p hp q hq).2.1 (G.1 r hr t ht).2.1]
  --> ⊢ … = onr p * onr q * (onr r * onr t) * JJ k (den (mp p q) (sp p q)) (den (mp r t) (sp r t))
  simp only [JJ,← integral_const_mul,dene F G hp hq,dene F G hr ht]; congr! 4; /-> x✝¹ x✝ : Space  ⊢ onr p * onr q * den (mp p q) (sp p q) x✝¹ * (onr r * onr t * den (mp r t) (sp r t) x✝) * KK k (x✝¹ - x✝) = onr p * onr q * (onr r * onr t) * (den (mp p q) (sp p q) x✝¹ * den (mp r t) (sp r t) x✝ * KK k (x✝¹ - x✝)) -/ ring
lemma ERe {p q r t} (hp : p<80) (hq : q<80) (hr : r<80) (ht : t<80) (k) : ∫ y : Config 2, KK k (y 0-y 1)*(chi p (y 0)*chi q (y 1))*(chi r (y 0)*chi t (y 1)) = ER k p r q t := by
  have := tchi F hp; have := tchi F hq; have := tchi F hr; have := tchi F ht
  --> this✝² : Trial (chi p);  this✝¹ : Trial (chi q);  this✝ : Trial (chi r);  this : Trial (chi t)
  rw [(integral_two_particles (((wK2 k).mul_rapid (by fun_prop)).weight.mul_rapid (by fun_prop)).integrable).1,← ERj F G hp hr hq ht]
  --> ⊢ ∫ (y : Space) (z : Space), KK k (![y, z] 0 - ![y, z] 1) * (chi p (![y, z] 0) * chi q (![y, z] 1)) * (chi r (![y, z] 0) * chi t (![y, z] 1)) = ∫ (x : Space) (y : Space), chi p x * chi r x * (chi q y * chi t y) * KK k (x - y)
  congr! 4; simp; /-> x✝¹ x✝ : Space  ⊢ KK k (x✝¹ - x✝) * (chi p x✝¹ * chi q x✝) * (chi r x✝¹ * chi t x✝) = chi p x✝¹ * chi r x✝¹ * (chi q x✝ * chi t x✝) * KK k (x✝¹ - x✝) -/ ring
end X
end
end

-- Module Baz
def Baz.Facts : Prop :=
  (∀ «s» : ℕ, «s» < (2 : ℕ) → (∀ «u» : ℕ, «u» < (6400 : ℕ) → (((Numerics.«cl» «s» «u») < (8 : ℕ)) ∧ (((Numerics.«ps» «s» «u») < (Numerics.«bn» «s» (Numerics.«cl» «s» «u»))) ∧ ((Numerics.«bu» «s» (Numerics.«cl» «s» «u») (Numerics.«ps» «s» «u»)) = «u»))))) ∧
  (∀ «c» : ℕ, «c» … (the rest restates the numerics in Lean)
section
noncomputable section
namespace X
open QM Finset Numerics MeasureTheory
def Bl (s) (A : ℕ → ℕ → ℝ) := ∀ u<6400, ∀ v<6400, cl s u ≠ cl s v → A u v=0
lemma rp2 {f g : Space → ℝ} (h : Rapid f) (k : Rapid g) : Rapid fun y : Config 2 => f (y 0)*g (y 1) := by fun_prop
lemma psq {n A} : psd n A ↔ ∀ x, 0≤quad n A x := Iff.rfl
lemma qgram (n) (B : ℕ → ℕ → ℝ) (y : ℕ → ℝ) : ∑ a ∈ range n, ∑ b ∈ range n, (∑ k ∈ range n, B k a*B k b)*(y a*y b) = ∑ k ∈ range n, (∑ a ∈ range n, B k a*y a)^2 := by
  simp only [sq,sum_mul_sum]; simp only [sum_mul]
  --> ⊢ ∑ x ∈ range n, ∑ x_1 ∈ range n, ∑ i ∈ range n, B i x * B i x_1 * (y x * y x_1) = ∑ x ∈ range n, ∑ i ∈ range n, ∑ j ∈ range n, B x i * y i * (B x j * y j)
  refine (S2s n _ _).trans (sum_congr rfl fun _ _ => S2e fun _ _ _ _ => by ring)
lemma balg {E : ℝ} (n) (B R : ℕ → ℕ → ℝ) (y : ℕ → ℝ) (h : ∀ c : ℕ → ℝ, 2*∑ a ∈ range n, c a*y a-quad n R c ≤ (E:ℝ))
    (p : psd n fun k l => (if k=l then 1 else 0)-∑ a ∈ range n, B k a*∑ b ∈ range n, B l b*R a b) : ∑ k ∈ range n, (∑ a ∈ range n, B k a*y a)^2 ≤ E := by
  obtain ⟨z,hz⟩ : ∃ z : ℕ → ℝ, ∀ k, ∑ a ∈ range n, B k a*y a=z k := ⟨_,fun _ => rfl⟩
  have a := h fun a => ∑ k ∈ range n, z k*B k a
  --> a : (2 * ∑ a ∈ range n, (∑ k ∈ range n, z k * B k a) * y a - quad n R fun a => ∑ k ∈ range n, z k * B k a) ≤ E
  have b := psq.1 p z
  --> b : 0 ≤ quad n (fun k l => (if k = l then 1 else 0) - ∑ a ∈ range n, B k a * ∑ b ∈ range n, B l b * R a b) z
  have c : ∑ a ∈ range n, (∑ k ∈ range n, z k*B k a)*y a = ∑ k ∈ range n, z k^2 := by
    simp only [sum_mul]; rw [sum_comm]; /-> ⊢ ∑ y_1 ∈ range n, ∑ x ∈ range n, z y_1 * B y_1 x * y x = ∑ k ∈ range n, z k ^ 2 -/ simp only [mul_assoc,← mul_sum,hz,sq]
  have d : quad n R (fun a => ∑ k ∈ range n, z k*B k a) = quad n (fun k l => ∑ a ∈ range n, B k a*∑ b ∈ range n, B l b*R a b) z := by
    simp only [quad,sum_mul]; simp only [mul_sum,sum_mul]
    --> ⊢ ∑ x ∈ range n, ∑ x_1 ∈ range n, ∑ x_2 ∈ range n, ∑ i ∈ range n, z x_2 * B x_2 x * R x x_1 * (z i * B i x_1) = ∑ x ∈ range n, ∑ x_1 ∈ range n, ∑ x_2 ∈ range n, ∑ i ∈ range n, z x * (B x x_2 * (B x_1 i * R x_2 i)) * z x_1
    change S4 n _ = S4 n _
    --> ⊢ (S4 n fun p q p_1 q_1 => z p_1 * B p_1 p * R p q * (z q_1 * B q_1 q)) = S4 n fun p q p_1 q_1 => z p * (B p p_1 * (B q q_1 * R p_1 q_1)) * z q
    rw [s23,s12,s34,s23]; /-> ⊢ (S4 n fun p q r t => z p * B p r * R r t * (z q * B q t)) = … -/ exact S2e fun _ _ _ _ => S2e fun _ _ _ _ => by ring
  have e : quad n (fun k l => if k=l then 1 else 0) z = ∑ k ∈ range n, z k^2 := sum_congr rfl fun k h => by simp [mem_range.1 h,sq]
  rw [c,d] at a; simp only [quad,mul_sub,sub_mul,sum_sub_distrib,hz] at a b e ⊢; linarith
lemma bint (n) (f : ℕ → Config 2 → ℝ) (hf : ∀ a ∈ range n, Rapid (f a)) {u : Config 2 → ℝ} (hu : Rapid u) (c : ℕ → ℝ) :
    2*∑ a ∈ range n, c a*(∫ y, f a y*u y)-quad n (fun a b => ∫ y, ‖y 0-y 1‖*f a y*f b y) c ≤ ∫ y, 1/‖y 0-y 1‖*u y^2 := by
  obtain ⟨g,hg⟩ : ∃ g, g=fun y => ∑ a ∈ range n, c a*f a y := ⟨_,rfl⟩
  have r : Rapid g := by rw [hg]; apply Rapid.sum; intro a h; have := hf a h; /-> a : ℕ;  h : a ∈ range n;  this : Rapid (f a)  ⊢ Rapid fun x => c a * f a x -/ fun_prop
  have w : Weight fun y : Config 2 => 1/‖y 0-y 1‖ := by fun_prop (disch:=decide)
  have w1 : Weight fun y : Config 2 => ‖y 0-y 1‖ := by fun_prop
  have L {K v : Config 2 → ℝ} (k : Weight K) (h : Rapid v) : ∫ y, K y*(g y*v y) = ∑ a ∈ range n, c a*∫ y, K y*(f a y*v y) := by
    simp only [← integral_const_mul]; rw [← integral_finset_sum _ fun a h => by have := hf a h; apply Integrable.const_mul; /-> a : ℕ;  h : a ∈ range n;  this : Rapid (f a)  ⊢ Integrable (fun x => K x * (f a x * v x)) volume -/ fun_prop]
    --> ⊢ ∫ (y : Config 2), K y * (g y * v y) = ∫ (a : Config 2), ∑ i ∈ range n, c i * (K a * (f i a * v a))
    congr 1; ext y; simp only [hg,sum_mul,mul_sum]; /-> y : Config 2  ⊢ ∑ i ∈ range n, K y * (c i * f i y * v y) = ∑ i ∈ range n, c i * (K y * (f i y * v y)) -/ exact sum_congr rfl fun _ _ => by ring
  have a := L (K:=fun _ => 1) (by fun_prop) hu; simp only [one_mul] at a
  --> a : ∫ (y : Config 2), g y * u y = ∑ x ∈ range n, c x * ∫ (y : Config 2), f x y * u y
  have b : quad n (fun a b => ∫ y, ‖y 0-y 1‖*f a y*f b y) c = ∫ y, ‖y 0-y 1‖*(g y*g y) := by
    rw [L w1 r]; refine sum_congr rfl fun a h => ?_
    --> a : ℕ;  h : a ∈ range n
    --> ⊢ ∑ j ∈ range n, c a * … a j * c j = c a * ∫ (y : Config 2), ‖y 0 - y 1‖ * (f a y * g y)
    simp only [mul_comm (f a _) (g _)]; rw [L w1 (hf a h),mul_sum]; refine sum_congr rfl fun b _ => ?_
    --> b : ℕ;  x✝ : b ∈ range n
    --> ⊢ (c a * …) * c b = c a * (c b * ∫ (y : Config 2), ‖y 0 - y 1‖ * (f b y * f a y))
    simp only [mul_assoc,mul_comm (f a _) (f b _)]; /-> ⊢ c a * ((∫ (y : Config 2), ‖y 0 - y 1‖ * (f b y * f a y)) * c b) = … -/ ring
  rw [← a,b,← integral_const_mul,← integral_sub (by fun_prop) (by fun_prop)]
  --> ⊢ ∫ (a : Config 2), 2 * (g a * u a) - ‖a 0 - a 1‖ * (g a * g a) ≤ ∫ (y : Config 2), 1 / ‖y 0 - y 1‖ * u y ^ 2
  refine integral_mono_ae (by fun_prop) (by fun_prop) ?_
  --> ⊢ (fun a => 2 * (g a * u a) - ‖a 0 - a 1‖ * (g a * g a)) ≤ᵐ[volume] fun y => 1 / ‖y 0 - y 1‖ * u y ^ 2
  filter_upwards [ae_distinct (N:=2)] with y h; replace h := h 0 1 (by decide)
  --> y : Config 2;  h : y 0 ≠ y 1
  --> ⊢ 2 * (g y * u y) - ‖y 0 - y 1‖ * (g y * g y) ≤ 1 / ‖y 0 - y 1‖ * u y ^ 2
  have p : 0<‖y 0-y 1‖ := norm_pos_iff.2 (sub_ne_zero.2 h)
  rw [one_div_mul_eq_div,le_div_iff₀ p]; /-> ⊢ (2 * (g y * u y) - ‖y 0 - y 1‖ * (g y * g y)) * ‖y 0 - y 1‖ ≤ u y ^ 2 -/ nlinarith [sq_nonneg (u y-‖y 0-y 1‖*g y)]
variable (H : Baz.Facts)
include H
lemma blk {s A} (h : s<2) (b : Bl s A) (p : ∀ c<8, psd (bn s c) fun i j => A (bu s c i) (bu s c j)) : psd 6400 A := by
  have k := H.1 s h
  --> k : ∀ u < 6400, cl s u < 8 ∧ ps s u < bn s (cl s u) ∧ bu s (cl s u) (ps s u) = u
  refine psd_congr (psd_of_blocks p (cl s) (ps s) fun i h => ⟨(k i h).1,(k i h).2.1⟩) fun i hi j hj => ?_
  --> i : ℕ;  hi : i < 6400;  j : ℕ;  hj : j < 6400
  --> ⊢ (if cl s i = cl s j then A (bu s (cl s i) (ps s i)) (bu s (cl s i) (ps s j)) else 0) = A i j
  split_ifs with e
  --> e : cl s i = cl s j  ⊢ A (bu s (cl s i) (ps s i)) (bu s (cl s i) (ps s j)) = A i j
  · rw [(k i hi).2.2,e,(k j hj).2.2]
  --> e : ¬cl s i = cl s j  ⊢ 0 = A i j
  · exact (b i hi j hj e).symm
lemma bmul {A B u v} (a : Bl 0 A) (b : Bl 0 B) (hu : u<6400) (hv : v<6400) : (if cl 0 u=cl 0 v then ∑ i ∈ range (bn 0 (cl 0 u)), A u (bu 0 (cl 0 u) i)*B v (bu 0 (cl 0 v) i) else 0) = ∑ w ∈ range 6400, A u w*B v w := by
  have k := H.1 0 (by decide); have l := H.2.1 _ (k u hu).1
  --> k : ∀ u < 6400, cl 0 u < 8 ∧ ps 0 u < bn 0 (cl 0 u) ∧ bu 0 (cl 0 u) (ps 0 u) = u
  --> l : ∀ i < bn 0 (cl 0 u), bu 0 (cl 0 u) i < 6400 ∧ cl 0 (bu 0 (cl 0 u) i) = cl 0 u ∧ ps 0 (bu 0 (cl 0 u) i) = i
  split_ifs with e
  --> e : cl 0 u = cl 0 v
  --> ⊢ ∑ i ∈ range (bn 0 (cl 0 u)), A u (bu 0 (cl 0 u) i) * B v (bu 0 (cl 0 v) i) = ∑ w ∈ range 6400, A u w * B v w
  · rw [← e]; refine sum_of_injOn (bu 0 (cl 0 u)) ?_ ?_ ?_ fun _ _ => rfl
    --> ⊢ Set.InjOn (bu 0 (cl 0 u)) ↑(range (bn 0 (cl 0 u)))
    · intro i hi j hj e; /-> i : ℕ;  hi : i ∈ ↑(range (bn 0 (cl 0 u)));  j : ℕ;  hj : j ∈ ↑(range (bn 0 (cl 0 u)));  e : bu 0 (cl 0 u) i = bu 0 (cl 0 u) j  ⊢ i = j -/ rw [← (l i (mem_range.1 hi)).2.2,e,(l j (mem_range.1 hj)).2.2]
    --> ⊢ Set.MapsTo (bu 0 (cl 0 u)) ↑(range (bn 0 (cl 0 u))) ↑(range 6400)
    · intro i hi; /-> i : ℕ;  hi : i ∈ ↑(range (bn 0 (cl 0 u)))  ⊢ bu 0 (cl 0 u) i ∈ ↑(range 6400) -/ exact mem_coe.2 (mem_range.2 (l i (mem_range.1 hi)).1)
    --> ⊢ ∀ i ∈ range 6400, i ∉ bu 0 (cl 0 u) '' ↑(range (bn 0 (cl 0 u))) → A u i * B v i = 0
    · intro w h n; rw [mem_range] at h; rw [a u hu w h,zero_mul]; intro e; rw [e] at n
      --> w : ℕ;  h : w < 6400;  n : w ∉ bu 0 (cl 0 w) '' ↑(range (bn 0 (cl 0 w)));  e : cl 0 u = cl 0 w
      --> ⊢ False
      exact n ⟨_,mem_range.2 (k w h).2.1,(k w h).2.2⟩
  --> e : ¬cl 0 u = cl 0 v  ⊢ 0 = ∑ w ∈ range 6400, A u w * B v w
  · refine (sum_eq_zero fun w h => ?_).symm; rw [mem_range] at h
    --> w : ℕ;  h : w < 6400  ⊢ A u w * B v w = 0
    by_cases g : cl 0 u=cl 0 w
    --> g : cl 0 u = cl 0 w
    · rw [b v hv w h (by omega),mul_zero]
    --> g : ¬cl 0 u = cl 0 w
    · rw [a u hu w h g,zero_mul]
lemma baz (F : Bas.Facts) (G : Eri.Facts) {u : Config 2 → ℝ} (hu : Rapid u) : ∑ a ∈ range 6400, ∑ b ∈ range 6400, WW a b*((∫ y, chi (a/80) (y 0)*chi (a%80) (y 1)*u y)*∫ y, chi (b/80) (y 0)*chi (b%80) (y 1)*u y) ≤ ∫ y, 1/‖y 0-y 1‖*u y^2 := by
  have b : Bl 0 BB := fun _ _ _ _ h => if_neg h
  have t : Bl 0 BT := fun _ _ _ _ h => if_neg h.symm
  have br : Bl 0 BR := fun _ _ _ _ h => if_neg h
  have r : Bl 0 RR := fun u a v b h => (H.2.2.1 u a v b).resolve_left h
  refine le_trans (le_of_eq ?_) (balg 6400 BB RR (fun a => ∫ y, chi (a/80) (y 0)*chi (a%80) (y 1)*u y) (fun c => ?_) ?_)
  --> ⊢ … = ∑ k ∈ range 6400, (∑ a ∈ range 6400, BB k a * ∫ (y : Config 2), chi (a / 80) (y 0) * chi (a % 80) (y 1) * u y) ^ 2
  · rw [← qgram]; /-> ⊢ … = ∑ a ∈ range 6400, ∑ b ∈ range 6400, (∑ k ∈ range 6400, BB k a * BB k b) * ((∫ (y : Config 2), …) * ∫ (y : Config 2), chi (b / 80) (y 0) * chi (b % 80) (y 1) * u y) -/ exact S2e fun a h b g => congrArg (·*_) (bmul H t t h g)
  --> c : ℕ → ℝ  ⊢ (2 * ∑ a ∈ range 6400, c a * ∫ (y : Config 2), …) - quad 6400 RR c ≤ …
  · refine le_trans (le_of_eq ?_) (bint 6400 (fun a y => chi (a/80) (y 0)*chi (a%80) (y 1)) (fun a h => ?_) hu c)
    --> ⊢ … = (2 * ∑ a ∈ range 6400, c a * ∫ (y : Config 2), chi (a / 80) (y 0) * chi (a % 80) (y 1) * u y) - quad 6400 (fun a b => ∫ (y : Config 2), ‖y 0 - y 1‖ * (chi (a / 80) (y 0) * chi (a % 80) (y 1)) * (chi (b / 80) (y 0) * chi (b % 80) (y 1))) c
    · refine congrArg (_-·) (S2e fun a h b g => ?_)
      --> a : ℕ;  h : a < 6400;  b : ℕ;  g : b < 6400  ⊢ c a * RR a b * c b = c a * … a b * c b
      rw [RR,← ERe F G (by omega) (by omega) (by omega) (by omega)]; /-> ⊢ (c a * ∫ (y : Config 2), KK 1 (y 0 - y 1) * … * …) * c b = c a * (fun a b => ∫ (y : Config 2), ‖y 0 - y 1‖ * (chi (a / 80) (y 0) * chi (a % 80) (y 1)) * (chi (b / 80) (y 0) * chi (b % 80) (y 1))) a b * c b -/ simp only [KK,one_ne_zero,if_false]
    --> a : ℕ;  h : a ∈ range 6400  ⊢ Rapid fun y => chi (a / 80) (y 0) * chi (a % 80) (y 1)
    · rw [mem_range] at h
      --> h : a < 6400
      have := tchi F (p:=a/80) (by omega); have := tchi F (p:=a%80) (by omega)
      --> this✝ : Trial (chi (a / 80));  this : Trial (chi (a % 80))
      exact rp2 (by fun_prop) (by fun_prop)
  --> ⊢ psd 6400 fun k l => (if k = l then 1 else 0) - ∑ a ∈ range 6400, BB k a * ∑ b ∈ range 6400, BB l b * RR a b
  · refine psd_congr (blk H (s:=0) (A:=fun k l => (if k=l then 1 else 0)-BRB k l) (by decide) (fun u _ v _ h => ?_) (by simpa only [Nat.cast_ite,Nat.cast_one,Nat.cast_zero] using H.2.2.2.1)) fun k h l g => sub_right_inj.2 ?_
    --> hu : Rapid u✝;  u : ℕ;  x✝¹ : u < 6400;  v : ℕ;  x✝ : v < 6400;  h : cl 0 u ≠ cl 0 v
    --> ⊢ (fun k l => (if k = l then 1 else 0) - BRB k l) u v = 0
    · have : u≠v := fun e => h (e ▸ rfl)
      simp [BRB,h,this]
    --> k : ℕ;  h : k < 6400;  l : ℕ;  g : l < 6400
    --> ⊢ BRB k l = ∑ a ∈ range 6400, BB k a * ∑ b ∈ range 6400, BB l b * RR a b
    · exact (bmul H b br h g).trans (sum_congr rfl fun a h => congrArg (_*·) (bmul H b r g (mem_range.1 h)))
end X
end
end

-- Module Cert
def Cert.Facts : Prop :=
  (Numerics.psd (160 : ℕ) fun «p» «q» : ℕ => ((Numerics.«de» «p» «q») - ((Numerics.«de» («p» % (2 : ℕ)) («q» % (2 : ℕ))) * (Numerics.«OM» (0 : ℕ) («p» / (2 : ℕ)) («q» / (2 : ℕ)))))) ∧
  (∀ «p» : ℕ, «p» < (80 : ℕ) → (∀ «q» : ℕ, «q» < (80 : ℕ) → ((Numerics.«zc» «p» «q») < (5 … (the rest restates the numerics in Lean)
section
noncomputable section
namespace X
open QM Finset Numerics MeasureTheory
open SpinOrbitals
lemma srm (n m) (f : ℕ → ℝ) : ∑ u ∈ range (n*m), f u = ∑ p ∈ range n, ∑ q ∈ range m, f (p*m+q) := …  -- left out, as it's much like another proof
def UU (f : ℕ → ℕ → ℕ → ℕ → ℝ) (u v : ℕ) := f (u/80) (u%80) (v/80) (v%80)
lemma flat (f) : S2 6400 (UU f) = S4 80 f := by
  have k (f : ℕ → ℕ → ℝ) : ∑ u ∈ range 6400, f (u/80) (u%80) = S2 80 f := (srm 80 80 _).trans (S2e fun p _ q _ => by congr 1 <;> omega)
  rw [S4,← k]; /-> ⊢ S2 6400 (UU f) = ∑ u ∈ range 6400, S2 80 (f (u / 80) (u % 80)) -/ exact sum_congr rfl fun u _ => k _
lemma psi (n) (v : ℕ → Fock) : psd n fun i j => inner ℝ (v i) (v j) := by
  intro x; have := real_inner_self_nonneg (x:=∑ i ∈ range n, x i • v i)
  rw [sum_inner] at this; simp only [inner_sum,real_inner_smul_left,real_inner_smul_right] at this
  exact this.trans_eq (S2e fun _ _ _ _ => by ring)
lemma pti {n A} (h : psd n A) (v : ℕ → Fock) : 0≤S2 n fun i j => A i j*inner ℝ (v i) (v j) := psd_trace h (psi n v) fun _ _ _ _ => real_inner_comm _ _
lemma calg (H : Baz.Facts) (C : Cert.Facts) {k ct} (h : k<3) (m : SpinOrbitals (·%2) ct) (hN : (ct 0:ℝ)+ct 1=NE k) :
    EL k+NE k*(cA+cB+gam k) ≤ S2 80 (fun p q => AA k p q*gg m p q)+S2 6400 (fun u v => WW u v*UU (DD m) u v)/2 := by
  obtain ⟨-,z,c,d,e,-⟩ := C; obtain ⟨t,ep,p,el⟩ := c k h
  --> z : ∀ p < 80, ∀ q < 80, zc p q < 5
  --> c : ∀ k < 3, 0 ≤ zt k ∧ 0 ≤ ze k ∧ (psd 80 fun p q => AR k p q) ∧ EL k + ↑(NE k) * (cA + cB + gam k + ze k) + (4 * ∑ p ∈ range 80, ∑ t ∈ range 80, ZN k 0 t p t p - 2 * ∑ p ∈ range 80, ∑ t ∈ range 80, ZN k 0 t p p t) + ↑(NE k) * (zt k * (↑(NE k) - 1) + 2 * ∑ t ∈ range 80, CN k 1 t t) ≤ 0
  --> d : ∀ k < 3, ∀ u < 6400, ∀ v < 6400, cl 1 u = cl 1 v ∨ TR k u v = 0
  --> e : ∀ k < 3, ∀ c < 8, psd (bn 1 c) fun i j => TR k (bu 1 c i) (bu 1 c j);  t : 0 ≤ zt k
  --> ep : 0 ≤ ze k;  p : psd 80 fun p q => AR k p q
  --> el : EL k + ↑(NE k) * (cA + cB + gam k + ze k) + (4 * ∑ p ∈ range 80, ∑ t ∈ range 80, ZN k 0 t p t p - 2 * ∑ p ∈ range 80, ∑ t ∈ range 80, ZN k 0 t p p t) + ↑(NE k) * (zt k * (↑(NE k) - 1) + 2 * ∑ t ∈ range 80, CN k 1 t t) ≤ 0
  have P (j) : PS 80 (ZN k j) := PSZ (zr k j) (fun p q => zd k j (zi p q)) z
  have a := cone1 m (P 0) (P 1) (P 2)
  --> a : 0 ≤ ((4 * S2 80 fun p t => ZN k 0 t p t p) - 2 * S2 80 fun p t => ZN k 0 t p p t) + Val 80 (gg m) (DD m) (A1 80 (ZN k 0) (ZN k 1) (ZN k 2)) fun p q r t => ZN k 0 p q r t + ZN k 1 p r t q - 2 * ZN k 2 p t r q - ZN k 2 p r t q
  have b := cone2 (n:=80) m _ hN (CN k 0) (CN k 1) _ t (fun _ h => pgr h _) (fun _ h => pgr h _)
  --> b : 0 ≤ ↑(NE k) * (zt k * (↑(NE k) - 1) + 2 * ∑ t ∈ range 80, CN k 1 t t) + Val 80 (gg m) (DD m) (fun p q => (↑(NE k) - 1) * (CN k 0 p q - CN k 1 p q) - 2 * (zt k * (↑(NE k) - 1) + ∑ t ∈ range 80, CN k 1 t t) * δ p q) fun p q r t => δ q t * (CN k 1 p r - CN k 0 p r + zt k * δ p r)
  have q := blk H (s:=1) (A:=TR k) (by decide) (fun u a v b => (d k h u a v b).resolve_left) (e k h)
  --> q : psd 6400 (TR k)
  have r : 0≤S2 6400 fun u v => TR k u v*UU (DD m) u v := by
    simp only [UU,DD,mul_sum,S2s]; /-> ⊢ 0 ≤ ∑ x, ∑ a, S2 6400 fun p q => TR k p q * m.Γ (so (p / 80) x) (so (p % 80) a) (so (q / 80) x) (so (q % 80) a) -/ exact sum_nonneg fun _ _ => sum_nonneg fun _ _ => pti q _
  have s : 0≤S2 80 fun u v => AR k u v*gg m u v := by
    simp only [gg,mul_sum,S2s]; /-> ⊢ 0 ≤ ∑ a, S2 80 fun p q => AR k p q * m.γ (so p a) (so q a) -/ exact sum_nonneg fun _ _ => pti p _
  have tr (s : Fin 2) := m.trace_le (s:=s) (I:=(range 80).image (so · s)) (by intro r h; obtain ⟨_,_,rfl⟩ := mem_image.1 h; /-> s : Fin 2;  left✝ : w✝ ∈ range 80;  h : so w✝ s ∈ image (fun x => so x s) (range 80)  ⊢ so w✝ s % 2 = ↑s -/ simp)
  --> tr : ∀ (s : Fin 2), ∑ r ∈ image (fun x => so x s) (range 80), m.γ r r ≤ ↑(ct ↑s)
  simp only [sim] at tr
  --> tr : ∀ (s : Fin 2), ∑ r ∈ range 80, m.γ (so r s) (so r s) ≤ ↑(ct ↑s)
  have T : ∑ p ∈ range 80, gg m p p ≤ NE k := by
    simp only [gg,Fin.sum_univ_two,sum_add_distrib,← hN]; /-> ⊢ ∑ x ∈ range 80, m.γ (so x 0) (so x 0) + ∑ x ∈ range 80, m.γ (so x 1) (so x 1) ≤ ↑(ct 0) + ↑(ct 1) -/ exact add_le_add (tr 0) (tr 1)
  have f := flat fun p q r t => TN k p q r t*DD m p q r t
  --> f : S2 6400 (UU fun p q r t => TN k p q r t * DD m p q r t) = S4 80 fun p q r t => TN k p q r t * DD m p q r t
  have g := (flat _).trans (Dsw m 80 (TN k))
  --> g : S2 6400 (UU fun p q r t => TN k q p t r * DD m p q r t) = S4 80 fun p q r t => TN k p q r t * DD m p q r t
  unfold UU at f g r ⊢
  --> r : 0 ≤ S2 6400 fun u v => TR k u v * DD m (u / 80) (u % 80) (v / 80) (v % 80)
  --> f : (S2 6400 fun u v => (fun p q r t => TN k p q r t * DD m p q r t) (u / 80) (u % 80) (v / 80) (v % 80)) = …
  --> g : (S2 6400 fun u v => (fun p q r t => TN k q p t r * DD m p q r t) (u / 80) (u % 80) (v / 80) (v % 80)) = …
  --> ⊢ EL k + ↑(NE k) * (cA + cB + gam k) ≤ … + (S2 6400 fun u v => WW u v * DD m (u / 80) (u % 80) (v / 80) (v % 80)) / 2
  simp only [TR,sub_mul,S2b] at r; rw [f,g] at r
  --> r : 0 ≤ ((S2 6400 fun p q => WW p q * DD m (p / 80) (p % 80) (q / 80) (q % 80)) - S4 80 fun p q r t => TN k p q r t * DD m p q r t) - S4 80 fun p q r t => TN k p q r t * DD m p q r t
  have D : de=δ := by ext a b; /-> a b : ℕ  ⊢ de a b = δ a b -/ simp [de,δ]
  simp only [TN,D,add_mul _ _ (DD _ _ _ _ _),S4a] at r
  --> r : 0 ≤ … - ((S4 80 fun p q r t => (ZN k 0 p q r t + ZN k 1 p r t q - 2 * ZN k 2 p t r q - ZN k 2 p r t q) * DD m p q r t) + S4 80 fun p q r t => δ q t * (CN k 1 p r - CN k 0 p r + zt k * δ p r) * DD m p q r t) - ((S4 80 fun p q r t => (ZN k 0 p q r t + ZN k 1 p r t q - 2 * ZN k 2 p t r q - ZN k 2 p r t q) * DD m p q r t) + S4 80 fun p q r t => δ q t * (CN k 1 p r - CN k 0 p r + zt k * δ p r) * DD m p q r t)
  have E (p q) : AR k p q*gg m p q = AA k p q*gg m p q+ze k*(δ p q*gg m p q)-A1 80 (ZN k 0) (ZN k 1) (ZN k 2) p q*gg m p q-((NE k-1)*(CN k 0 p q-CN k 1 p q)-2*(zt k*(NE k-1)+∑ t ∈ range 80, CN k 1 t t)*δ p q)*gg m p q := by
    simp only [AR,A1,D]; ring
  simp only [E,S2a,S2b,S2m,k6] at s
  --> s : 0 ≤ ((S2 80 fun p q => AA k p q * gg m p q) + ze k * ∑ p ∈ range 80, gg m p p - S2 80 fun p q => A1 80 (ZN k 0) (ZN k 1) (ZN k 2) p q * gg m p q) - S2 80 fun p q => ((↑(NE k) - 1) * (CN k 0 p q - CN k 1 p q) - 2 * (zt k * (↑(NE k) - 1) + ∑ t ∈ range 80, CN k 1 t t) * δ p q) * gg m p q
  have := mul_le_mul_of_nonneg_left T ep
  --> this : ze k * ∑ p ∈ range 80, gg m p p ≤ ze k * ↑(NE k)
  simp only [Val,S2] at a b r s ⊢; linarith
lemma bil2 (F : Bas.Facts) (s) (c d : ℕ → ℝ) : ∫ x, Kn s x*((∑ a ∈ range 780, c a*ph a x)*∑ a ∈ range 780, d a*ph a x) = ∑ a ∈ range 780, c a*∑ b ∈ range 780, MM s a b*d b := by
  have e (x) : Kn s x*((∑ a ∈ range 780, c a*ph a x)*∑ a ∈ range 780, d a*ph a x) = ∑ t ∈ range 780 ×ˢ range 780, c t.1*d t.2*(Kn s x*(ph t.1 x*ph t.2 x)) := by
    rw [sum_mul_sum,sum_product]; simp only [mul_sum]; /-> ⊢ ∑ x_1 ∈ range 780, ∑ i ∈ range 780, Kn s x * (c x_1 * ph x_1 x * (d i * ph i x)) = ∑ x_1 ∈ range 780, ∑ x_2 ∈ range 780, c x_1 * d x_2 * (Kn s x * (ph x_1 x * ph x_2 x)) -/ exact S2e fun _ _ _ _ => by ring
  simp only [e]; rw [integral_finset_sum,sum_product]
  --> ⊢ ∑ x ∈ range 780, ∑ y ∈ range 780, ∫ (a : Space), c (x, y).1 * d (x, y).2 * (Kn s a * (ph (x, y).1 a * ph (x, y).2 a)) = …
  · simp only [mul_sum,integral_const_mul]; /-> ⊢ ∑ x ∈ range 780, ∑ x_1 ∈ range 780, c x * d x_1 * ∫ (a : Space), Kn s a * (ph x a * ph x_1 a) = ∑ x ∈ range 780, ∑ i ∈ range 780, c x * (MM s x i * d i) -/ exact S2e fun a h b g => by rw [MMe F h g]; /-> a : ℕ;  h : a < 780;  b : ℕ;  g : b < 780  ⊢ c a * d b * MM s a b = c a * (MM s a b * d b) -/ ring
  --> ⊢ ∀ i ∈ range 780 ×ˢ range 780, Integrable (fun x => c i.1 * d i.2 * (Kn s x * (ph i.1 x * ph i.2 x))) volume
  · intro t h; rw [mem_product,mem_range,mem_range] at h; have := tph F h.1; have := tph F h.2; apply Integrable.const_mul; /-> t : ℕ × ℕ;  h : t.1 < 780 ∧ t.2 < 780;  this✝ : Trial (ph t.1);  this : Trial (ph t.2)  ⊢ Integrable (fun x => Kn s x * (ph t.1 x * ph t.2 x)) volume -/ fun_prop
lemma OMe (F : Bas.Facts) {p q} (h : p<80) (g : q<80) (s) : ∫ x, Kn s x*(chi p x*chi q x) = OM s p q := by
  simp only [chie F h,chie F g,bil2 F,OM,OM1]
lemma OM0 (F : Bas.Facts) {p q} (h : p<80) (g : q<80) : ∫ x, chi p x*chi q x = OM 0 p q := by
  rw [← OMe F h g]; /-> ⊢ ∫ (x : Space), chi p x * chi q x = ∫ (x : Space), Kn 0 x * (chi p x * chi q x) -/ simp [Kn,PK,kc]
lemma ssp {N} (up) (f : Fin N → ℝ) : ∑ s : Fin 2, ∑ i with spin up i=s, f i = ∑ i, f i := by
  simp only [sum_filter]; rw [sum_comm]; refine sum_congr rfl fun i _ => ?_
  --> i : Fin N;  x✝ : i ∈ univ  ⊢ (∑ x, if spin up i = ↑x then f i else 0) = f i
  by_cases h : i.1<up <;> simp [Fin.sum_univ_two,spin,h]
lemma cert (F : Bas.Facts) (G : Eri.Facts) (O : One.Facts) (H : Baz.Facts) (C : Cert.Facts) {k N up} (h : k<3) (P : ∀ x, 0<Kn (k+3) x) (W : Weight (sw k)) (hN : NE k=N) (hu : up≤N) {ψ : Config N → ℝ} (t : Test ψ) (p : Pauli up ψ) (n : ∫ x, ψ x^2=1) :
    EL k ≤ ∑ i, ((∫ x, gradSqOf i ψ x)/2+∫ x, (vv (x i)+lam k*sw k (x i))*ψ x^2)+(∑ i, ∑ j with j≠i, ∫ x, 1/‖x i-x j‖*ψ x^2)/2 := by
  obtain ⟨m,a,b⟩ := exists_spinOrbitals (n:=160) (·%2) (f:=fun p => chi (p/2)) hu p (by fun_prop) n (fun p _ => (tchi F (by omega)).rapid) (psd_congr C.1 fun p _ q _ => by rw [OM0 F (by omega) (by omega)]; /-> p : ℕ;  x✝¹ : p < 160;  q : ℕ;  x✝ : q < 160  ⊢ de p q - de (p % 2) (q % 2) * OM 0 (p / 2) (q / 2) = δ p q - δ (p % 2) (q % 2) * OM 0 (p / 2) (q / 2) -/ simp [de,δ])
  --> m : SpinOrbitals (fun x => x % 2) (spinCount N up)
  --> a : ∀ p < 160, ∀ q < 160, p % 2 = q % 2 → m.γ p q = spinRdm₁ up ψ (p % 2) (chi (p / 2)) (chi (q / 2))
  --> b : ∀ p < 160, ∀ q < 160, ∀ r < 160, ∀ s < 160, p % 2 = r % 2 → q % 2 = s % 2 → m.Γ p q r s = spinRdm₂ up ψ (p % 2) (q % 2) (chi (p / 2)) (chi (q / 2)) (chi (r / 2)) (chi (s / 2))
  have ct : (spinCount N up 0:ℝ)+spinCount N up 1=NE k := by simp [spinCount,hu,hN]
  have c := calg H C h m ct
  --> c : EL k + ↑(NE k) * (cA + cB + gam k) ≤ (S2 80 fun p q => AA k p q * gg m p q) + (S2 6400 fun u v => WW u v * UU (DD m) u v) / 2
  have lt {p} (h : p<80) (s) : so p s<160 := by unfold so; /-> ⊢ 2 * p + ↑s < 160 -/ omega
  have A (s : Fin 2) : S2 80 (fun p q => AA k p q*m.γ (so p s) (so q s))-spinCount N up s*(cA+cB+gam k) ≤ ∑ i with spin up i=s, ((∫ x, gradSqOf i ψ x)/2+∫ x, (vv (x i)+lam k*sw k (x i))*ψ x^2) := by
    have := lift_spin (v:=fun x => vv x+lam k*sw k x) (e:= -(cA+cB+gam k)) (t:=range 80) (M:=fun p q => -AA k p q) (f:=chi) s hu t (by unfold vv; fun_prop) (fun a h => (tchi F (mem_range.1 h)).rapid) (fun u tu => by
      --> u : Space → ℝ;  tu : Test u
      --> ⊢ -(cA + cB + gam k) * ∫ (y : Space), u y ^ 2 ≤ form₁ (fun x => vv x + lam k * sw k x) u u + ∑ a ∈ range 80, ∑ b ∈ range 80, -AA k a b * ((∫ (y : Space), chi a y * u y) * ∫ (y : Space), chi b y * u y)
      have := oneb F O h P W tu.trial
      --> this : (quad 80 (AA k) fun p => ∫ (x : Space), chi p x * u x) ≤ form₁ (fun x => vv x + lam k * sw k x) u u + (cA + cB + gam k) * ∫ (x : Space), u x ^ 2
      rw [show quad 80 (AA k) _ = S2 80 fun p q => AA k p q*((∫ x, chi p x*u x)*∫ x, chi q x*u x) from S2e fun _ _ _ _ => by ring] at this
      --> this : (S2 80 fun p q => AA k p q * ((∫ (x : Space), chi p x * u x) * ∫ (x : Space), chi q x * u x)) ≤ …
      simp only [neg_mul,sum_neg_distrib,S2] at this ⊢; /-> this : ∑ x ∈ range 80, ∑ x_1 ∈ range 80, AA k x x_1 * ((∫ (x_2 : Space), chi x x_2 * u x_2) * ∫ (x : Space), chi x_1 x * u x) ≤ …  ⊢ -((cA + cB + gam k) * ∫ (y : Space), u y ^ 2) ≤ … + -∑ x ∈ range 80, ∑ x_1 ∈ range 80, AA k x x_1 * ((∫ (y : Space), chi x y * u y) * ∫ (y : Space), chi x_1 y * u y) -/ linarith)
    --> this : (↑(spinCount N up ↑s) * -(cA + cB + gam k) * ∫ (x : Config N), ψ x ^ 2) - ∑ a ∈ range 80, ∑ b ∈ range 80, -AA k a b * spinRdm₁ up ψ (↑s) (chi a) (chi b) ≤ ∑ i with spin up i = ↑s, ((∫ (x : Config N), gradSqOf i ψ x) / 2 + ∫ (x : Config N), (vv (x i) + lam k * sw k (x i)) * ψ x ^ 2)
    rw [S2e fun p h q g => by rw [a _ (lt h s) _ (lt g s) (by simp)]]
    --> ⊢ (S2 80 fun p q => AA k p q * spinRdm₁ up ψ (so p s % 2) (chi (so p s / 2)) (chi (so q s / 2))) - … ≤ …
    simp only [neg_mul,sum_neg_distrib,S2,n,som,sod] at this ⊢; /-> this : … * 1 - -∑ x ∈ range 80, ∑ x_1 ∈ range 80, AA k x x_1 * spinRdm₁ up ψ (↑s) (chi x) (chi x_1) ≤ …  ⊢ ∑ x ∈ range 80, ∑ x_1 ∈ range 80, AA k x x_1 * spinRdm₁ up ψ (↑s) (chi x) (chi x_1) - … ≤ … -/ linarith
  have B (s r : Fin 2) : S2 6400 (fun u v => WW u v*m.Γ (so (u/80) s) (so (u%80) r) (so (v/80) s) (so (v%80) r)) ≤ ∑ i with spin up i=s, ∑ j with spin up j=r, if j≠i then ∫ x, 1/‖x i-x j‖*ψ x^2 else 0 := by
    have := lift_pairs (I:=range 6400) (M:=WW) (f:=fun a => chi (a/80)) (g:=fun a => chi (a%80)) (w:=fun y => 1/‖y 0-y 1‖) s r p t (by fun_prop (disch:=decide)) (fun a h => by rw [mem_range] at h; exact ⟨(tchi F (by omega)).rapid,(tchi F (by omega)).rapid⟩) fun u tu _ => baz H F G (by fun_prop)
    --> this : ∑ a ∈ range 6400, ∑ b ∈ range 6400, WW a b * spinRdm₂ up ψ (↑s) (↑r) (chi (a / 80)) (chi (a % 80)) (chi (b / 80)) (chi (b % 80)) ≤ ∑ i with spin up i = ↑s, ∑ j with spin up j = ↑r ∧ j ≠ i, ∫ (x : Config N), 1 / ‖![x i, x j] 0 - ![x i, x j] 1‖ * ψ x ^ 2
    refine le_trans (le_of_eq (S2e fun u _ v _ => ?_)) (this.trans_eq ?_)
    --> u : ℕ;  x✝¹ : u < 6400;  v : ℕ;  x✝ : v < 6400
    --> ⊢ … = WW u v * spinRdm₂ up ψ (↑s) (↑r) (chi (u / 80)) (chi (u % 80)) (chi (v / 80)) (chi (v % 80))
    · rw [b _ (lt (by omega) _) _ (lt (by omega) _) _ (lt (by omega) _) _ (lt (by omega) _) (by simp) (by simp)]; /-> ⊢ WW u v * spinRdm₂ up ψ (so (u / 80) s % 2) (so (u % 80) r % 2) (chi (so (u / 80) s / 2)) (chi (so (u % 80) r / 2)) (chi (so (v / 80) s / 2)) (chi (so (v % 80) r / 2)) = … -/ simp only [som,sod]
    --> ⊢ ∑ i with spin up i = ↑s, ∑ j with spin up j = ↑r ∧ j ≠ i, ∫ (x : Config N), 1 / ‖![x i, x j] 0 - ![x i, x j] 1‖ * ψ x ^ 2 = …
    · simp only [sum_filter,ite_and,Matrix.cons_val]
  have A' := sum_le_sum fun s (_ : s ∈ univ) => A s
  --> A' : ∑ i, ((S2 80 fun p q => AA k p q * m.γ (so p i) (so q i)) - ↑(spinCount N up ↑i) * (cA + cB + gam k)) ≤ ∑ i, ∑ i with spin up i = ↑i, ((∫ (x : Config N), gradSqOf i ψ x) / 2 + ∫ (x : Config N), (vv (x i) + lam k * sw k (x i)) * ψ x ^ 2)
  have B' := sum_le_sum fun r (_ : r ∈ univ) => sum_le_sum fun s (_ : s ∈ univ) => B s r
  --> B' : (∑ i, ∑ i_1, S2 6400 fun u v => WW u v * m.Γ (so (u / 80) i_1) (so (u % 80) i) (so (v / 80) i_1) (so (v % 80) i)) ≤ ∑ i, ∑ i_1, ∑ i_2 with spin up i_2 = ↑i_1, ∑ j with spin up j = ↑i, if j ≠ i_2 then ∫ (x : Config N), 1 / ‖x i_2 - x j‖ * ψ x ^ 2 else 0
  simp only [ssp] at A' B'; conv_rhs at B' => rw [sum_comm]
  --> A' : ∑ i, ((S2 80 fun p q => AA k p q * m.γ (so p i) (so q i)) - ↑(spinCount N up ↑i) * (cA + cB + gam k)) ≤ ∑ i, ((∫ (x : Config N), gradSqOf i ψ x) / 2 + ∫ (x : Config N), (vv (x i) + lam k * sw k (x i)) * ψ x ^ 2)
  --> B' : … ≤ ∑ y, ∑ x, ∑ j with spin up j = ↑x, if j ≠ y then ∫ (x : Config N), 1 / ‖x y - x j‖ * ψ x ^ 2 else 0
  simp only [ssp] at B'
  --> B' : … ≤ ∑ x, ∑ j, if j ≠ x then ∫ (x_1 : Config N), 1 / ‖x_1 x - x_1 j‖ * ψ x_1 ^ 2 else 0
  simp only [UU,DD,gg,Fin.sum_univ_two,mul_add (AA _ _ _),mul_add (WW _ _),S2a,← ct,sum_filter,Fin.val_zero,Fin.val_one] at c A' B' ⊢; linarith
end X
end
end

-- Module Tri
def Tri.Facts : Prop :=
  (∀ «I» : ℕ, «I» < (500 : ℕ) → (∀ «i» : ℕ, «i» < (5 : ℕ) → ((Numerics.«tdo» «I» «i») < (50 : ℕ)))) ∧
  ((∑ «I» ∈ Finset.range (500 : ℕ), (∑ «J» ∈ Finset.range (500 : ℕ), (((Numerics.«tco» «I») * ((Numerics.«tE» «I» «J») - ((Numerics.«EU» (0 : ℕ)) * (Numerics.«tD» «I» «J» (5 : ℕ) (5 : ℕ) (5 : ℕ) (5 : ℕ))))) * (Numerics.«tco» «J»)))) < (0 : ℝ)) ∧
  True
section
noncomputable section
namespace X
open QM Finset Numerics MeasureTheory
def nu : List (ℝ × Space) := [(10,0),(1,zp 1.4)]
def Mo := molecule 5 3 nu
lemma d5 (A : Matrix (Fin 5) (Fin 5) ℝ) (I J i k j l) (h : ∀ a b, A a b=if a.1/3=b.1/3 then tU I J i k j l a b else 0) : A.det=tD I J i k j l := by
  unfold tD; generalize tU I J i k j l=u at *
  --> u : ℕ → ℕ → ℝ;  h : ∀ (a b : Fin 5), A a b = if ↑a / 3 = ↑b / 3 then u ↑a ↑b else 0
  --> ⊢ A.det = (u 0 0 * u 1 1 * u 2 2 - u 0 0 * u 1 2 * u 2 1 - u 0 1 * u 1 0 * u 2 2 + u 0 1 * u 1 2 * u 2 0 + u 0 2 * u 1 0 * u 2 1 - u 0 2 * u 1 1 * u 2 0) * (u 3 3 * u 4 4 - u 3 4 * u 4 3)
  have : A.submatrix (finSumFinEquiv (m:=3) (n:=2)) (finSumFinEquiv (m:=3) (n:=2))=Matrix.fromBlocks (Matrix.of fun a b : Fin 3 => u a b) 0 0 (Matrix.of fun a b : Fin 2 => u (3+a.1) (3+b.1)) := by
    ext (a|a) (b|b) <;> rw [Matrix.submatrix_apply,h] <;> fin_cases a <;> fin_cases b <;> rfl
  rw [← Matrix.det_submatrix_equiv_self (finSumFinEquiv (m:=3) (n:=2)) A,this,Matrix.det_fromBlocks_zero₂₁,Matrix.det_fin_three,Matrix.det_fin_two]; rfl
lemma sS (a b : Fin 5) : sameSpin 3 a b=if a.1/3=b.1/3 then 1 else 0 := if_congr (by omega) rfl rfl
def sM (I J : ℕ) : Matrix (Fin 5) (Fin 5) ℝ := Matrix.of fun a b => sameSpin 3 a b*OM 0 (tdo I a) (tdo J b)
lemma dt0 (I J) : (sM I J).det=tD I J 5 5 5 5 := by
  apply d5; intro a b; /-> a b : Fin 5  ⊢ sM I J a b = if ↑a / 3 = ↑b / 3 then tU I J 5 5 5 5 ↑a ↑b else 0 -/ simp [sM,sS,tU,a.2.ne]
lemma dt1 (I J) (i k : Fin 5) (h : i.1/3=k.1/3) : cofactor (sM I J) i k=tD I J i k 5 5 := by
  apply d5; intro a b; simp only [sM,sS,tU,a.2.ne,Matrix.updateRow_apply,Pi.single_apply,Fin.ext_iff,de,Matrix.of_apply,if_false]; /-> a b : Fin 5  ⊢ (if ↑a = ↑i then if ↑b = ↑k then 1 else 0 else (if ↑a / 3 = ↑b / 3 then 1 else 0) * OM 0 (tdo I ↑a) (tdo J ↑b)) = if ↑a / 3 = ↑b / 3 then if ↑a = ↑i then ↑(if ↑b = ↑k then 1 else 0) else OM 0 (tdo I ↑a) (tdo J ↑b) else 0 -/ split_ifs <;> first | omega | simp
lemma dt2 (I J) (i k j l : Fin 5) (h : i.1/3=k.1/3) (g : j.1/3=l.1/3) : cofactor ((sM I J).updateRow i (Pi.single k 1)) j l=tD I J i k j l := by
  apply d5; intro a b; simp only [sM,sS,tU,Matrix.updateRow_apply,Pi.single_apply,Fin.ext_iff,de,Matrix.of_apply]; /-> a b : Fin 5  ⊢ (if ↑a = ↑j then if ↑b = ↑l then 1 else 0 else if ↑a = ↑i then if ↑b = ↑k then 1 else 0 else (if ↑a / 3 = ↑b / 3 then 1 else 0) * OM 0 (tdo I ↑a) (tdo J ↑b)) = if ↑a / 3 = ↑b / 3 then if ↑a = ↑j then ↑(if ↑b = ↑l then 1 else 0) else if ↑a = ↑i then ↑(if ↑b = ↑k then 1 else 0) else OM 0 (tdo I ↑a) (tdo J ↑b) else 0 -/ split_ifs <;> first | omega | simp
lemma tHe (F : Bas.Facts) {p q} (h : p<80) (g : q<80) : form₁ vv (chi p) (chi q)=tH p q := by
  have T (c) : Trial (lc c) := by
    unfold lc; apply Trial.sum; intro a h; have := tph F (mem_range.1 h); /-> a : ℕ;  h : a ∈ range 780;  this : Trial (ph a)  ⊢ Trial fun x => c a * ph a x -/ fun_prop
  have tp := tchi F h; have tq := tchi F g
  --> tp : Trial (chi p);  tq : Trial (chi q)
  have B (s c) : ∫ x, Kn s x*(lc c x*chi q x)=∑ a ∈ range 780, c a*OM1 s q a := by simp only [lc,chie F g,bil2 F,OM1]
  have l (x) : -lap (chi p) x/2=lc (fun a => ta a*cx p a) x+‖x‖^2*lc (fun a => tb a*cx p a) x := by
    rw [funext (chie F h)]; unfold lc; rw [lapsum _ _ _ cph,mul_sum,← sum_add_distrib,← sum_neg_distrib,sum_div]
    --> ⊢ ∑ i ∈ range 780, -(cx p i * lap (ph i) x) / 2 = ∑ x_1 ∈ range 780, ((fun a => ta a * cx p a) x_1 * ph x_1 x + ‖x‖ ^ 2 * ((fun a => tb a * cx p a) x_1 * ph x_1 x))
    refine sum_congr rfl fun a ha => ?_
    --> a : ℕ;  ha : a ∈ range 780
    --> ⊢ -(cx p a * lap (ph a) x) / 2 = (fun a => ta a * cx p a) a * ph a x + ‖x‖ ^ 2 * ((fun a => tb a * cx p a) a * ph a x)
    rw [lapph F (mem_range.1 ha)]; simp only [ta,tb]; /-> ⊢ -(cx p a * ((4 * xp (ax a) ^ 2 * ‖x‖ ^ 2 - 2 * xp (ax a) * (2 * ↑(yl (am a)) + 3)) * ph a x)) / 2 = xp (ax a) * (2 * ↑(yl (am a)) + 3) * cx p a * ph a x + ‖x‖ ^ 2 * (-2 * xp (ax a) ^ 2 * cx p a * ph a x) -/ ring
  rw [tH,← B,← B,← OMe F h g,← OMe F h g]
  --> ⊢ form₁ vv (chi p) (chi q) = (((∫ (x : Space), Kn 0 x * (lc (fun a => ta a * cx p a) x * chi q x)) + ∫ (x : Space), Kn 1 x * (lc (fun a => tb a * cx p a) x * chi q x)) - 10 * ∫ (x : Space), Kn 6 x * (chi p x * chi q x)) - ∫ (x : Space), Kn 7 x * (chi p x * chi q x)
  have t1 := T fun a => ta a*cx p a; have t2 := T fun a => tb a*cx p a
  --> t1 : Trial (lc fun a => ta a * cx p a);  t2 : Trial (lc fun a => tb a * cx p a)
  generalize lc (fun a => ta a*cx p a)=u at *; generalize lc (fun a => tb a*cx p a)=v at *
  --> u : Space → ℝ;  t1 : Trial u;  v : Space → ℝ;  t2 : Trial v
  --> l : ∀ (x : Space), -lap (chi p) x / 2 = u x + ‖x‖ ^ 2 * v x
  --> ⊢ form₁ vv (chi p) (chi q) = (((∫ (x : Space), Kn 0 x * (u x * chi q x)) + ∫ (x : Space), Kn 1 x * (v x * chi q x)) - …) - …
  have wv : Weight vv := by unfold vv; fun_prop
  have sm : ContDiff ℝ 2 (chi p) := by rw [funext (chie F h)]; /-> ⊢ ContDiff ℝ 2 fun x => ∑ a ∈ range 780, cx p a * ph a x -/ exact ContDiff.sum fun a _ => contDiff_const.mul (cph a)
  rw [green₁ (h:=fun x => u x+‖x‖^2*v x+vv x*chi p x) [] wv tp tq (by fun_prop) (fun _ _ => sm.contDiffAt) (fun x _ => by rw [l]),← integral_const_mul,← integral_add (by fun_prop) (by fun_prop),← integral_sub (by fun_prop) (by fun_prop),← integral_sub (by fun_prop) (by fun_prop)]
  --> ⊢ ∫ (x : Space), (u x + ‖x‖ ^ 2 * v x + vv x * chi p x) * chi q x = ∫ (a : Space), Kn 0 a * (u a * chi q a) + Kn 1 a * (v a * chi q a) - 10 * (Kn 6 a * (chi p a * chi q a)) - Kn 7 a * (chi p a * chi q a)
  congr 1; ext x; simp [Kn,PK,kc,kd,nd,vv,show zp 0=0 by ext i; fin_cases i <;> rfl]; /-> x : Space  ⊢ (u x + ‖x‖ ^ 2 * v x + (-10 / ‖x‖ - ‖x - zp 1.4‖⁻¹) * chi p x) * chi q x = u x * chi q x + ‖x‖ ^ 2 * (v x * chi q x) - 10 * (‖x‖⁻¹ * (chi p x * chi q x)) - ‖x - zp 1.4‖⁻¹ * (chi p x * chi q x) -/ ring
lemma vve (y) : -(nu.map fun n => n.1/‖y-n.2‖).sum=vv y := by simp [nu,vv]; /-> ⊢ -‖y - zp 1.4‖⁻¹ + -(10 / ‖y‖) = -10 / ‖y‖ - ‖y - zp 1.4‖⁻¹ -/ ring
lemma tri (F : Bas.Facts) (G : Eri.Facts) (T : Tri.Facts) : Mo.groundEnergy<EU 0+nuclearRepulsion nu := by
  let u (I) := slater 3 fun i : Fin 5 => chi (tdo I i)
  have b {I} (h : I<500) (i : Fin 5) : tdo I i<80 := (T.1 I h i i.2).trans (by decide)
  have t {I} (h : I<500) (i) := tchi F (b h i)
  --> t : ∀ {I : ℕ}, I < 500 → ∀ (i : Fin 5), Trial (chi (tdo I ↑i))
  have tu (I) (h : I<500) : Trial (u I) := trial_slater (t h)
  have s {I J} (h : I<500) (g : J<500) (i k : Fin 5) : sM I J i k=sameSpin 3 i k*∫ y, chi (tdo I i) y*chi (tdo J k) y := by rw [OM0 F (b h i) (b g k)]; /-> ⊢ sM I J i k = sameSpin 3 i k * OM 0 (tdo I ↑i) (tdo J ↑k) -/ rfl
  have o {I J} (h : I<500) (g : J<500) : ∫ x, u I x*u J x=tD I J 5 5 5 5 := by
    simpa [dt0] using elements_overlap.lowdin (t h) (t g) (s h g)
  have e {I J} (h : I<500) (g : J<500) : form Mo (u I) (u J)=nuclearRepulsion nu*tD I J 5 5 5 5+tE I J := by
    refine ((elements_molecule 5 3 nu).lowdin (t h) (t g) (s h g)).trans ?_
    --> ⊢ nuclearRepulsion nu * (sM I J).det + ∑ i, ∑ k, sameSpin 3 i k * form₁ (fun y => -(List.map (fun n => n.1 / ‖y - n.2‖) nu).sum) (chi (tdo I ↑i)) (chi (tdo J ↑k)) * cofactor (sM I J) i k + (∑ i, ∑ k, ∑ j, ∑ l, (sameSpin 3 i k * sameSpin 3 j l * ∫ (y : Space) (z : Space), (chi (tdo I ↑i) * chi (tdo J ↑k)) y * (chi (tdo I ↑j) * chi (tdo J ↑l)) z / ‖y - z‖) * cofactor₂ (sM I J) i k j l) / 2 = …
    rw [dt0,add_assoc,tE]; simp only [sum_range,vve]
    refine congrArg (_+·) (congrArg₂ (·+·/2) ?_ ?_) <;> refine sum_congr rfl fun i _ => sum_congr rfl fun k _ => ?_
    --> i : Fin 5;  x✝¹ : i ∈ univ;  k : Fin 5;  x✝ : k ∈ univ
    --> ⊢ sameSpin 3 i k * form₁ (fun y => vv y) (chi (tdo I ↑i)) (chi (tdo J ↑k)) * cofactor (sM I J) i k = if ↑i / 3 = ↑k / 3 then tH (tdo I ↑i) (tdo J ↑k) * tD I J (↑i) (↑k) 5 5 else 0
    · rw [sS,tHe F (b h i) (b g k)]; split_ifs with c
      --> c : ↑i / 3 = ↑k / 3
      --> ⊢ 1 * tH (tdo I ↑i) (tdo J ↑k) * cofactor (sM I J) i k = tH (tdo I ↑i) (tdo J ↑k) * tD I J (↑i) (↑k) 5 5
      · rw [dt1 _ _ _ _ c,one_mul]
      --> c : ¬↑i / 3 = ↑k / 3  ⊢ 0 * tH (tdo I ↑i) (tdo J ↑k) * cofactor (sM I J) i k = 0
      · simp
    --> i : Fin 5;  x✝¹ : i ∈ univ;  k : Fin 5;  x✝ : k ∈ univ
    --> ⊢ … = ∑ i_1, ∑ i_2, if ↑i / 3 = ↑k / 3 then if ↑i_1 / 3 = ↑i_2 / 3 then if ↑i_1 = ↑i then 0 else tV (tdo I ↑i) (tdo J ↑k) (tdo I ↑i_1) (tdo J ↑i_2) * tD I J ↑i ↑k ↑i_1 ↑i_2 else 0 else 0
    · refine sum_congr rfl fun j _ => sum_congr rfl fun l _ => ?_
      --> j : Fin 5;  x✝¹ : j ∈ univ;  l : Fin 5;  x✝ : l ∈ univ
      --> ⊢ … = if ↑i / 3 = ↑k / 3 then if ↑j / 3 = ↑l / 3 then if ↑j = ↑i then 0 else tV (tdo I ↑i) (tdo J ↑k) (tdo I ↑j) (tdo J ↑l) * tD I J ↑i ↑k ↑j ↑l else 0 else 0
      rw [sS,sS,cofactor₂,tV,← ERj F G (b h i) (b g k) (b h j) (b g l)]
      --> ⊢ ((((if ↑i / 3 = ↑k / 3 then 1 else 0) * if ↑j / 3 = ↑l / 3 then 1 else 0) * …) * if j = i then 0 else cofactor ((sM I J).updateRow i (Pi.single k 1)) j l) = if ↑i / 3 = ↑k / 3 then if ↑j / 3 = ↑l / 3 then if ↑j = ↑i then 0 else (∫ (x : Space) (y : Space), chi (tdo I ↑i) x * chi (tdo J ↑k) x * (chi (tdo I ↑j) y * chi (tdo J ↑l) y) * KK 0 (x - y)) * tD I J ↑i ↑k ↑j ↑l else 0 else 0
      by_cases c : i.1/3=k.1/3; swap; /-> c : ¬↑i / 3 = ↑k / 3 -/ simp [c]
      --> c : ↑i / 3 = ↑k / 3
      by_cases d : j.1/3=l.1/3; swap; /-> d : ¬↑j / 3 = ↑l / 3 -/ simp [d]
      --> d : ↑j / 3 = ↑l / 3
      rw [dt2 _ _ _ _ _ _ c d]; /-> ⊢ (… * if j = i then 0 else tD I J ↑i ↑k ↑j ↑l) = … -/ simp [c,d,Fin.ext_iff,KK,div_eq_mul_inv]
  have R : Regular Mo := regular_molecule ..
  refine R.groundEnergy_lt (φ:=∑ I ∈ range 500, tco I • u I) ?_ ?_
  --> ⊢ Admits Mo.Allowed (∑ I ∈ range 500, tco I • u I)
  · apply Smoothable.admits (P:=Pauli 3) (by apply smoothable_pauli)
    --> ⊢ Trial (∑ I ∈ range 500, tco I • u I)
    · rw [sum_fn]; apply Trial.sum; intro I h; have := tu I (mem_range.1 h); change Trial fun x => tco I*u I x; generalize u I=w at this; /-> I : ℕ;  h : I ∈ range 500;  w : Config 5 → ℝ;  this : Trial w  ⊢ Trial fun x => tco I * w x -/ fun_prop
    --> ⊢ Pauli 3 (∑ I ∈ range 500, tco I • u I)
    · intro i j h g x; /-> i j : Fin 5;  h : i ≠ j;  g : ↑i < 3 ↔ ↑j < 3;  x : Fin 5 → Space  ⊢ (∑ I ∈ range 500, tco I • u I) (x ∘ ⇑(Equiv.swap i j)) = -(∑ I ∈ range 500, tco I • u I) x -/ simp only [Finset.sum_apply,Pi.smul_apply,u,pauli_slater _ i j h g x,smul_neg,sum_neg_distrib]
  --> ⊢ Mo.energy (∑ I ∈ range 500, tco I • u I) < (EU 0 + nuclearRepulsion nu) * ∫ (x : Config 5), (∑ I ∈ range 500, tco I • u I) x ^ 2
  · have a := (isL2Form_form R.weight).expand tu tco tco
    --> a : form Mo (∑ i ∈ range 500, tco i • u i) (∑ i ∈ range 500, tco i • u i) = ∑ i ∈ range 500, ∑ j ∈ range 500, tco i * form Mo (u i) (u j) * tco j
    have c := (isForm_potential (W:=fun _ : Config 5 => 1) (by fun_prop)).expand tu tco tco
    --> c : ∫ (x : Config 5), 1 * ((∑ i ∈ range 500, tco i • u i) x * (∑ i ∈ range 500, tco i • u i) x) = ∑ i ∈ range 500, ∑ j ∈ range 500, (tco i * ∫ (x : Config 5), 1 * (u i x * u j x)) * tco j
    simp only [one_mul] at c; simp only [sq]; rw [← form_self,a,c,← sub_neg]
    --> c : ∫ (x : Config 5), (∑ i ∈ range 500, tco i • u i) x * (∑ i ∈ range 500, tco i • u i) x = ∑ x ∈ range 500, ∑ x_1 ∈ range 500, (tco x * ∫ (x_2 : Config 5), u x x_2 * u x_1 x_2) * tco x_1
    --> ⊢ ∑ i ∈ range 500, ∑ j ∈ range 500, tco i * form Mo (u i) (u j) * tco j - (EU 0 + nuclearRepulsion nu) * ∑ x ∈ range 500, ∑ x_1 ∈ range 500, (tco x * ∫ (x_2 : Config 5), u x x_2 * u x_1 x_2) * tco x_1 < 0
    refine lt_of_eq_of_lt ?_ T.2.1
    --> ⊢ … = ∑ I ∈ range 500, ∑ J ∈ range 500, tco I * (tE I J - EU 0 * tD I J 5 5 5 5) * tco J
    simp only [mul_sum,← sum_sub_distrib]; /-> ⊢ ∑ x ∈ range 500, ∑ x_1 ∈ range 500, (tco x * form Mo (u x) (u x_1) * tco x_1 - (EU 0 + nuclearRepulsion nu) * (… * tco x_1)) = … -/ exact S2e fun I h J g => by rw [e h g,o h g]; /-> I : ℕ;  h : I < 500;  J : ℕ;  g : J < 500  ⊢ tco I * (nuclearRepulsion nu * tD I J 5 5 5 5 + tE I J) * tco J - (EU 0 + nuclearRepulsion nu) * (tco I * tD I J 5 5 5 5 * tco J) = … -/ ring
end X
end
end

-- Module Main
def Main.Facts : Prop :=
  ((Numerics.«lam» (2 : ℕ)) = (1 : ℝ)) ∧
  ((0 : ℝ) < (Numerics.«lam» (0 : ℕ))) ∧
  ((0 : ℝ) < (Numerics.«lam» (1 : ℕ))) ∧
  ((Numerics.«EU» (0 : ℕ)) ≤ ((Numerics.«EL» (2 : ℕ)) - (7.851 : ℝ))) ∧
  (((Numerics.«lam» (1 : ℕ)) * ((1.3547 : ℝ) + (6.25 : ℝ))) ≤ ((Numerics.«EL» (1 : ℕ)) - (Numerics.«EU» (0 : ℕ)))) ∧
  (((Numerics.«lam» (0 : ℕ)) * ((((5 : ℝ) * Numerics.«cL») + (0.00001 : ℝ)) - (2.9774 : ℝ))) ≤ ((Numerics.«EL» (0 : ℕ)) - (Numerics.«EU» (0 : ℕ)))) ∧
  True
theorem Facts.Bas (h : _root_.Facts) : Bas.Facts :=
  ⟨h.1, h.2.1, h.2.2.1, h.2.2.2.1, h.2.2.2.2.1, trivial⟩
theorem Facts.One (h : _root_.Facts) : One.Facts :=
  ⟨h.2.2.2.2.2.1, trivial⟩
theorem Facts.Pw (h : _root_.Facts) : Pw.Facts :=
  ⟨h.2.2.2.2.2.2.1, h.2.2.2.2.2.2.2.1, trivial⟩
theorem Facts.Eri (h : _root_.Facts) : Eri.Facts := …  -- left out, as it's much like another proof
theorem Facts.Baz (h : _root_.Facts) : Baz.Facts := …  -- left out, as it's much like another proof
theorem Facts.Cert (h : _root_.Facts) : Cert.Facts := …  -- left out, as it's much like another proof
theorem Facts.Tri (h : _root_.Facts) : Tri.Facts :=
  ⟨h.2.2.2.2.2.2.2.2.2.2.2.2.2.2.2.2.2.2.2.2.2.1, h.2.2.2.2.2.2.2.2.2.2.2.2.2.2.2.2.2.2.2.2.2.2.1, trivial⟩
theorem Facts.Main (h : _root_.Facts) : Main.Facts := …  -- left out, as it's much like another proof
section
theorem main : Facts → Claim (1.3547) ∧ ¬Claim (2.977401) := by
  intro h
  --> h : Facts
  have C (k N up : ℕ) (a : k<3) (b : Numerics.NE k=N) (c : up≤N) : X.Ce k N up (Numerics.EL k) (Numerics.lam k) :=
    X.homog (X.sww h.Pw a) fun u t p n => X.cert h.Bas h.Eri h.One h.Baz h.Cert a (X.Kp h.Pw a) (X.sww h.Pw a) b c t p n
  obtain ⟨z,a,b,c,d,e,-⟩ := h.Main
  --> z : Numerics.lam 2 = 1;  a : 0 < Numerics.lam 0;  b : 0 < Numerics.lam 1
  --> c : Numerics.EU 0 ≤ Numerics.EL 2 - 7.851
  --> d : Numerics.lam 1 * (1.3547 + 6.25) ≤ Numerics.EL 1 - Numerics.EU 0
  --> e : Numerics.lam 0 * (5 * Numerics.cL + 1e-5 - 2.9774) ≤ Numerics.EL 0 - Numerics.EU 0
  have := X.fin h.Pw (lo:=1.3547) (hi:=2.9774) (C 0 5 3 (by decide) rfl (by decide)) (C 1 5 3 (by decide) rfl (by decide)) (fun up => z ▸ C 2 4 up (by decide) rfl) (X.tri h.Bas h.Eri h.Tri) a b (by linarith) (by linarith) (by linarith)
  --> this : 1.3547 ≤ quantity ∧ quantity ≤ 2.9774
  exact ⟨this.1,by unfold Claim; /-> ⊢ ¬2.977401 ≤ quantity -/ linarith [this.2]⟩
end
```
